# BeLi₂H₂⁺ near a given geometry: bounds proved in Lean

## Problem

I want rigorous lower and upper bounds on the minimum of the ground-state energy of BeLi₂H₂⁺ (11 electrons), in hartree, over all geometries in which every nucleus is within 0.15 bohr of its position in the Lean file below. The Hamiltonian is the nonrelativistic Coulomb one, with point nuclei clamped at each geometry, and the energy includes their repulsion.

## Result

The exact value is between -35.96356 and -30.51307. The bounds differ by 15% of the size of the lower one.

## The claim in Lean 4

```lean
import Mathlib

open MeasureTheory

abbrev Space := EuclideanSpace ℝ (Fin 3)

/-- `N` quantum particles: their masses, their potential energy, and a condition on their wave function. -/
structure Particles (N : ℕ) where
  mass : Fin N → ℝ
  potential : (Fin N → Space) → ℝ
  Allowed : ((Fin N → Space) → ℝ) → Prop

def Particles.IsState {N : ℕ} (S : Particles N) (ψ : (Fin N → Space) → ℝ) : Prop :=
  ContDiff ℝ (⊤ : ℕ∞) ψ ∧ HasCompactSupport ψ ∧ S.Allowed ψ ∧ ∫ x, ψ x ^ 2 = 1

noncomputable def kinetic {N : ℕ} (mass : Fin N → ℝ) (ψ : (Fin N → Space) → ℝ)
    (x : Fin N → Space) : ℝ :=
  ∑ i, ∑ k, fderiv ℝ ψ x (Pi.single i (EuclideanSpace.single k 1)) ^ 2 / (2 * mass i)

noncomputable def Particles.energy {N : ℕ} (S : Particles N) (ψ : (Fin N → Space) → ℝ) : ℝ :=
  ∫ x, (kinetic S.mass ψ x + S.potential x * ψ x ^ 2)

noncomputable def Particles.groundEnergy {N : ℕ} (S : Particles N) : ℝ :=
  sInf (S.energy '' {ψ | S.IsState ψ})

/-- The Pauli principle for electrons, of which the first `up` have spin up and the rest spin down. -/
def Pauli {N : ℕ} (up : ℕ) (ψ : (Fin N → Space) → ℝ) : Prop :=
  ∀ i j : Fin N, i ≠ j → (i.val < up ↔ j.val < up) → ∀ x, ψ (x ∘ Equiv.swap i j) = -ψ x

/-- The Coulomb energy of electrons at `x`, among nuclei given as (charge, position). -/
noncomputable def coulomb {N : ℕ} (nuclei : List (ℝ × Space)) (x : Fin N → Space) : ℝ :=
  ∑ i, ((∑ j ∈ Finset.Iio i, 1 / ‖x i - x j‖) - (nuclei.map fun n => n.1 / ‖x i - n.2‖).sum)

/-- The Coulomb repulsion of the nuclei, with each pair counted once. -/
noncomputable def nuclearRepulsion : List (ℝ × Space) → ℝ
  | [] => 0
  | n :: rest => (rest.map fun m => n.1 * m.1 / ‖n.2 - m.2‖).sum + nuclearRepulsion rest

/-- `N` electrons, `up` of them with spin up, among fixed nuclei. -/
noncomputable def molecule (N up : ℕ) (nuclei : List (ℝ × Space)) : Particles N where
  mass _ := 1
  potential x := coulomb nuclei x + nuclearRepulsion nuclei
  Allowed := Pauli up

/-- The same particles, with a further condition on their wave function. -/
def Particles.restrict {N : ℕ} (S : Particles N) (P : ((Fin N → Space) → ℝ) → Prop) : Particles N :=
  { S with Allowed := fun ψ => S.Allowed ψ ∧ P ψ }

/-- The same particles, with `V` added to their potential energy. -/
def Particles.perturb {N : ℕ} (S : Particles N) (V : (Fin N → Space) → ℝ) : Particles N :=
  { S with potential := fun x => S.potential x + V x }

/-- The energy levels, by the min-max principle. They are counted from 0, with multiplicity. -/
noncomputable def Particles.level {N : ℕ} (S : Particles N) (k : ℕ) : ℝ :=
  sInf {E | ∃ ψ : Fin (k + 1) → (Fin N → Space) → ℝ, ∀ c : Fin (k + 1) → ℝ, ∑ a, c a ^ 2 = 1 →
    S.IsState (∑ a, c a • ψ a) ∧ S.energy (∑ a, c a • ψ a) ≤ E}

noncomputable def mean {N : ℕ} (f ψ : (Fin N → Space) → ℝ) : ℝ :=
  ∫ x, f x * ψ x ^ 2

/-- The value of `A` in the ground state, or its least value if there are several: the lower limit of
`A ψ` as the energy of `ψ` tends to the lowest. -/
noncomputable def Particles.groundValue {N : ℕ} (S : Particles N) (A : ((Fin N → Space) → ℝ) → ℝ) : ℝ :=
  sSup {a | ∃ ε > 0, ∀ ψ, S.IsState ψ → S.energy ψ ≤ S.groundEnergy + ε → a ≤ A ψ}

/-- The ground-state energy with nuclei of the given charges at `R`. -/
noncomputable def surface (N up : ℕ) {M : ℕ} (charges : Fin M → ℝ) (R : Fin M → Space) : ℝ :=
  (molecule N up (List.ofFn fun a => (charges a, R a))).groundEnergy

noncomputable def energyAt : (Fin 5 → Space) → ℝ :=
  surface 11 6 ![4, 3, 3, 1, 1]

noncomputable def sites : Fin 5 → Space :=
  ![!₂[0, 0, 0.542], !₂[0, 4.444, -0.899], !₂[0, -4.444, -0.899],
    !₂[0, -2.363, 1.612], !₂[0, 2.363, 1.612]]

noncomputable def quantity : ℝ :=
  sInf (energyAt '' {R | ∀ a, ‖R a - sites a‖ ≤ 0.15})

def Claim (bound : ℝ) : Prop :=
  bound ≤ quantity
```

## Numerical facts

These assertions were checked in ball arithmetic. The proof assumes them, as the proposition `Facts` about exact real numbers, with their definitions in the namespace `Numerics`. A body of `...` stands for an array in the certificate.

```python
# Left out here: 78 repetitive lines, which define qm_gauss_derivative, qm_gauss_coefficient, qm_boys_down, qm_hermite_coulomb, qm_expansion, qm_product, qm_overlap, qm_slopes, qm_triple, ua, uX, uC and more.

def uh(p:Nat,q:Nat)->Real:
    return sum(prod(qm_slopes(ua(p),uX(p,j),0,ua(q),uX(q,j),0) if j==k else qm_overlap(ua(p),uX(p,j),0,ua(q),uX(q,j),0) for j in range(3)) for k in range(3))/2-sum(ZZ(a)*(2*pi/(ua(p)+ua(q))*uK(p,q)*boys(0,(ua(p)+ua(q))*sum((uP(p,q,k)-XX(a,k))**2 for k in range(3)))) for a in range(5))
def ug(p:Nat,q:Nat,r:Nat,s:Nat)->Real:
    a=ua(p)+ua(q)
    b=ua(r)+ua(s)
    return 2*pi**2*sqrt(pi/(a+b))/(a*b)*uK(p,q)*uK(r,s)*boys(0,a*b/(a+b)*sum((uP(p,q,k)-uP(r,s,k))**2 for k in range(3)))
@table(2,6,6)
def uW(s:Nat,i:Nat,j:Nat)->Real:
    return sum(uC(s,j,p)*sum(uS(p,q)*uC(s,i,q) for q in range(102)) for p in range(102))-sum(uW(s,k,j)*uW(s,k,i)/uW(s,k,k) for k in range(i))
@table(2,6,102)
def uU(s:Nat,i:Nat,p:Nat)->Real:
    return (uC(s,i,p)-sum(uW(s,k,i)/sqrt(uW(s,k,k))*uU(s,k,p) for k in range(i)))/sqrt(uW(s,i,i))
@table(2,102,102)
def uD(s:Nat,p:Nat,q:Nat)->Real:
    return sum(uU(s,i,p)*uU(s,i,q) for i in range(6-s))
def uw(p:Nat,q:Nat,r:Nat,s:Nat)->Real:
    return (uD(0,p,q)+uD(1,p,q))*(uD(0,r,s)+uD(1,r,s))-uD(0,p,s)*uD(0,q,r)-uD(1,p,s)*uD(1,q,r)
def uJ(p:Nat,q:Nat)->Real:
    return sum(uw(p,q,r,r)*ug(p,q,r,r)+sum((uw(p,q,r,s)+uw(p,q,s,r))*ug(p,q,r,s) for s in range(r)) for r in range(102))
assert all(0<ua(p) for p in range(102))
assert all(0<uW(s,i,i) for s in range(2) for i in range(6))
assert show(sum(ZZ(a)*ZZ(b)/sqrt(sum((XX(a,k)-XX(b,k))**2 for k in range(3))) for a in range(5) for b in range(a))+sum((uD(0,p,q)+uD(1,p,q))*uh(p,q) for p in range(102) for q in range(102))+sum(uJ(p,p)+sum(2*uJ(p,q) for q in range(p)) for p in range(102))/2) < -30.51307

def gr(i:Nat)->Real: ...
def cf(c:Nat,j:Nat)->Real: ...
def qq(a:Nat,k:Nat)->Real: ...
def vv(a:Nat,k:Nat)->Real: ...
def ww()->Real: ...
def YY(a:Nat)->Real: ...
def al(a:Nat)->Real: ...
def be(a:Nat)->Real: ...
def UU(a:Nat)->Real: ...
def nf(a:Nat)->Real: ...
def ol(a:Nat,j:Nat,b:Nat)->Real: ...
def oh(a:Nat,j:Nat,b:Nat)->Real: ...
def pc(a:Nat,b:Nat)->Real: ...
def onn(a:Nat)->Real:
    return real(1) if a<3 else real(0)
def NQ()->Nat: ...
def NN()->Nat: ...
def mu()->Real: ...
@table(50)
def bb(j:Nat)->Real:
    return real(2)**j/64
def icn(r:Real)->Real:
    return 1/max(r,0.000001)
def scn(v:Real,r:Real)->Real:
    return 2*(1/sqrt(v))/sqrt(pi)*boys(0,(1/sqrt(v))**2*r**2)
def RR(a:Nat)->Real:
    return 1.85 if a==0 else 2.52
def kk(a:Nat)->Real:
    return 1/RR(a)**2
@table(5,5)
def DD(a:Nat,b:Nat)->Real:
    return 0 if a==b else sqrt(sum((XX(a,k)-XX(b,k))**2 for k in range(3)))
def AA(a:Nat)->Real:
    return sqrt(0.999976*(1+be(a)**2/UU(a)))
@table(NN()+1,50)
def eh(i:Nat,j:Nat)->Real:
    return exp(-bb(j)*gr(i)**2)
def el(i:Nat,j:Nat)->Real:
    return 0 if i+1==NN() else eh(i+1,j)
def sl(i:Nat,j:Nat)->Real:
    return gr(i)**2*el(i,j)
def sh(i:Nat,j:Nat)->Real:
    return 2/bb(j)*exp(-bb(j)*gr(i)**2/2) if i+1==NN() else gr(i+1)**2*eh(i,j)
@table(13,3,50)
def cb(c:Nat,k:Nat,j:Nat)->Real:
    return cf(c,j)*(-bb(j))**k
def Gl(c:Nat,k:Nat,i:Nat)->Real:
    return sum(min(cb(c,k,j)*el(i,j),cb(c,k,j)*eh(i,j)) for j in range(50))
def Sl(c:Nat,k:Nat,i:Nat)->Real:
    return sum(min(cb(c,k,j)*sl(i,j),cb(c,k,j)*sh(i,j)) for j in range(50))
def Cl(a:Nat,i:Nat)->Real:
    return sum(min(qq(a,k)*(0 if i+1==NN() else scn(ww()+vv(a,k),gr(i+1))),qq(a,k)*scn(ww()+vv(a,k),gr(i))) for k in range(2))
def Gh(c:Nat,k:Nat,i:Nat)->Real:
    return sum(max(cb(c,k,j)*el(i,j),cb(c,k,j)*eh(i,j)) for j in range(50))
def Sh(c:Nat,k:Nat,i:Nat)->Real:
    return sum(max(cb(c,k,j)*sl(i,j),cb(c,k,j)*sh(i,j)) for j in range(50))
def Ch(a:Nat,i:Nat)->Real:
    return sum(max(qq(a,k)*(0 if i+1==NN() else scn(ww()+vv(a,k),gr(i+1))),qq(a,k)*scn(ww()+vv(a,k),gr(i))) for k in range(2))
@table(5,NN())
def Vl(a:Nat,i:Nat)->Real:
    l2=Cl(a,i)
    h2=Ch(a,i)
    l3=ZZ(a)
    h3=ZZ(a)
    l1=0 if i+1==NN() else icn(gr(i+1))
    h1=icn(gr(i))
    l4=min(min(l1*l3,l1*h3),min(h1*l3,h1*h3))
    h4=max(max(l1*l3,l1*h3),max(h1*l3,h1*h3))
    l5=l2-h4
    h5=h2-l4
    l6=1/0.999976
    h6=1/0.999976
    l7=min(min(l6*l5,l6*h5),min(h6*l5,h6*h5))
    h7=max(max(l6*l5,l6*h5),max(h6*l5,h6*h5))
    return l7
@table(5,NN())
def Vh(a:Nat,i:Nat)->Real:
    l2=Cl(a,i)
    h2=Ch(a,i)
    l3=ZZ(a)
    h3=ZZ(a)
    l1=0 if i+1==NN() else icn(gr(i+1))
    h1=icn(gr(i))
    l4=min(min(l1*l3,l1*h3),min(h1*l3,h1*h3))
    h4=max(max(l1*l3,l1*h3),max(h1*l3,h1*h3))
    l5=l2-h4
    h5=h2-l4
    l6=1/0.999976
    h6=1/0.999976
    l7=min(min(l6*l5,l6*h5),min(h6*l5,h6*h5))
    h7=max(max(l6*l5,l6*h5),max(h6*l5,h6*h5))
    return h7
@table(5,NN())
def Xl(a:Nat,i:Nat)->Real:
    l9=Gl(a+5,0,i)
    h9=Gh(a+5,0,i)
    l10=sin(l9)-(h9-l9)
    h10=sin(l9)+(h9-l9)
    l11=min(min(l10*l10,l10*h10),min(h10*l10,h10*h10))
    h11=max(max(l10*l10,l10*h10),max(h10*l10,h10*h10))
    return l11
@table(5,NN())
def Xh(a:Nat,i:Nat)->Real:
    l9=Gl(a+5,0,i)
    h9=Gh(a+5,0,i)
    l10=sin(l9)-(h9-l9)
    h10=sin(l9)+(h9-l9)
    l11=min(min(l10*l10,l10*h10),min(h10*l10,h10*h10))
    h11=max(max(l10*l10,l10*h10),max(h10*l10,h10*h10))
    return h11
@table(5,NN())
def El(a:Nat,i:Nat)->Real:
    l12=Xl(a,i)
    h12=Xh(a,i)
    l13=YY(a)
    h13=YY(a)
    l1=0 if i+1==NN() else icn(gr(i+1))
    h1=icn(gr(i))
    l14=min(min(l1*l13,l1*h13),min(h1*l13,h1*h13))
    h14=max(max(l1*l13,l1*h13),max(h1*l13,h1*h13))
    l15=YY(a)*YY(a)/8
    h15=YY(a)*YY(a)/8
    l16=l14-h15
    h16=h14-l15
    l17=min(min(l16*l12,l16*h12),min(h16*l12,h16*h12))
    h17=max(max(l16*l12,l16*h12),max(h16*l12,h16*h12))
    l18=real(2)
    h18=real(2)
    l19=Sl(a+5,1,i)
    h19=Sh(a+5,1,i)
    l20=min(min(l19*l18,l19*h18),min(h19*l18,h19*h18))
    h20=max(max(l19*l18,l19*h18),max(h19*l18,h19*h18))
    l21=Gl(a+5,1,i)
    h21=Gh(a+5,1,i)
    l22=min(min(l21*l20,l21*h20),min(h21*l20,h21*h20))
    h22=max(max(l21*l20,l21*h20),max(h21*l20,h21*h20))
    l23=l17-h22
    h23=h17-l22
    return l23
@table(5,NN())
def Eh(a:Nat,i:Nat)->Real:
    l12=Xl(a,i)
    h12=Xh(a,i)
    l13=YY(a)
    h13=YY(a)
    l1=0 if i+1==NN() else icn(gr(i+1))
    h1=icn(gr(i))
    l14=min(min(l1*l13,l1*h13),min(h1*l13,h1*h13))
    h14=max(max(l1*l13,l1*h13),max(h1*l13,h1*h13))
    l15=YY(a)*YY(a)/8
    h15=YY(a)*YY(a)/8
    l16=l14-h15
    h16=h14-l15
    l17=min(min(l16*l12,l16*h12),min(h16*l12,h16*h12))
    h17=max(max(l16*l12,l16*h12),max(h16*l12,h16*h12))
    l18=real(2)
    h18=real(2)
    l19=Sl(a+5,1,i)
    h19=Sh(a+5,1,i)
    l20=min(min(l19*l18,l19*h18),min(h19*l18,h19*h18))
    h20=max(max(l19*l18,l19*h18),max(h19*l18,h19*h18))
    l21=Gl(a+5,1,i)
    h21=Gh(a+5,1,i)
    l22=min(min(l21*l20,l21*h20),min(h21*l20,h21*h20))
    h22=max(max(l21*l20,l21*h20),max(h21*l20,h21*h20))
    l23=l17-h22
    h23=h17-l22
    return h23
@table(5,NN())
def Al(a:Nat,i:Nat)->Real:
    l8=Vl(a,i)
    h8=Vh(a,i)
    l25=onn(a)
    h25=onn(a)
    l24=El(a,i)
    h24=Eh(a,i)
    l26=min(min(l24*l25,l24*h25),min(h24*l25,h24*h25))
    h26=max(max(l24*l25,l24*h25),max(h24*l25,h24*h25))
    l27=l8+l26
    h27=h8+h26
    return l27
@table(5,NN())
def Ah(a:Nat,i:Nat)->Real:
    l8=Vl(a,i)
    h8=Vh(a,i)
    l25=onn(a)
    h25=onn(a)
    l24=El(a,i)
    h24=Eh(a,i)
    l26=min(min(l24*l25,l24*h25),min(h24*l25,h24*h25))
    h26=max(max(l24*l25,l24*h25),max(h24*l25,h24*h25))
    l27=l8+l26
    h27=h8+h26
    return h27
@table(5,NN())
def Pl(a:Nat,i:Nat)->Real:
    l29=Gl(a,0,i)
    h29=Gh(a,0,i)
    return l29
@table(5,NN())
def Ph(a:Nat,i:Nat)->Real:
    l29=Gl(a,0,i)
    h29=Gh(a,0,i)
    return h29
@table(5,NN())
def Ll(a:Nat,i:Nat)->Real:
    l31=real(3)
    h31=real(3)
    l32=Gl(a,1,i)
    h32=Gh(a,1,i)
    l33=min(min(l32*l31,l32*h31),min(h32*l31,h32*h31))
    h33=max(max(l32*l31,l32*h31),max(h32*l31,h32*h31))
    l34=real(2)
    h34=real(2)
    l35=Sl(a,2,i)
    h35=Sh(a,2,i)
    l36=min(min(l35*l34,l35*h34),min(h35*l34,h35*h34))
    h36=max(max(l35*l34,l35*h34),max(h35*l34,h35*h34))
    l37=l33+l36
    h37=h33+h36
    return l37
@table(5,NN())
def Lh(a:Nat,i:Nat)->Real:
    l31=real(3)
    h31=real(3)
    l32=Gl(a,1,i)
    h32=Gh(a,1,i)
    l33=min(min(l32*l31,l32*h31),min(h32*l31,h32*h31))
    h33=max(max(l32*l31,l32*h31),max(h32*l31,h32*h31))
    l34=real(2)
    h34=real(2)
    l35=Sl(a,2,i)
    h35=Sh(a,2,i)
    l36=min(min(l35*l34,l35*h34),min(h35*l34,h35*h34))
    h36=max(max(l35*l34,l35*h34),max(h35*l34,h35*h34))
    l37=l33+l36
    h37=h33+h36
    return h37
@table(3,NQ())
def Ul(a:Nat,i:Nat)->Real:
    l41=real(0)
    h41=real(0)
    l42=real(1)
    h42=real(1)
    l40=kk(a)
    h40=kk(a)
    l39=gr(i)
    h39=gr(i+1)
    l43=min(min(l39*l39,l39*h39),min(h39*l39,h39*h39))
    h43=max(max(l39*l39,l39*h39),max(h39*l39,h39*h39))
    l44=min(min(l43*l40,l43*h40),min(h43*l40,h43*h40))
    h44=max(max(l43*l40,l43*h40),max(h43*l40,h43*h40))
    l45=l42-h44
    h45=h42-l44
    l46=max(l41,l45)
    h46=max(h41,h45)
    l50=min(min(l46*l46,l46*h46),min(h46*l46,h46*h46))
    h50=max(max(l46*l46,l46*h46),max(h46*l46,h46*h46))
    l51=min(min(l46*l50,l46*h50),min(h46*l50,h46*h50))
    h51=max(max(l46*l50,l46*h50),max(h46*l50,h46*h50))
    l47=Gl(a+10,0,i)
    h47=Gh(a+10,0,i)
    l52=min(min(l47*l51,l47*h51),min(h47*l51,h47*h51))
    h52=max(max(l47*l51,l47*h51),max(h47*l51,h47*h51))
    return l52
# Left out here: 185 repetitive lines, which define Uh, Kl, Kh.

@table(3,NQ())
def Fl(a:Nat,i:Nat)->Real:
    l84=nf(a)
    h84=nf(a)
    l85=real(1)
    h85=real(1)
    l86=real(0)
    h86=real(0)
    l87=real(100)
    h87=real(100)
    l88=1.5
    h88=1.5
    l39=gr(i)
    h39=gr(i+1)
    l89=l88-h39
    h89=h88-l39
    l90=min(min(l89*l87,l89*h87),min(h89*l87,h89*h87))
    h90=max(max(l89*l87,l89*h87),max(h89*l87,h89*h87))
    l91=max(l86,l90)
    h91=max(h86,h90)
    l92=min(l85,l91)
    h92=min(h85,h91)
    l93=min(min(l92*l84,l92*h84),min(h92*l84,h92*h84))
    h93=max(max(l92*l84,l92*h84),max(h92*l84,h92*h84))
    l80=-al(a)
    h80=-al(a)
    l81=min(min(l39*l39,l39*h39),min(h39*l39,h39*h39))
    h81=max(max(l39*l39,l39*h39),max(h39*l39,h39*h39))
    l82=min(min(l81*l80,l81*h80),min(h81*l80,h81*h80))
    h82=max(max(l81*l80,l81*h80),max(h81*l80,h81*h80))
    l83=exp(l82)
    h83=exp(h82)
    l94=min(min(l83*l93,l83*h93),min(h83*l93,h83*h93))
    h94=max(max(l83*l93,l83*h93),max(h83*l93,h83*h93))
    return l94
@table(3,NQ())
def Fh(a:Nat,i:Nat)->Real:
    l84=nf(a)
    h84=nf(a)
    l85=real(1)
    h85=real(1)
    l86=real(0)
    h86=real(0)
    l87=real(100)
    h87=real(100)
    l88=1.5
    h88=1.5
    l39=gr(i)
    h39=gr(i+1)
    l89=l88-h39
    h89=h88-l39
    l90=min(min(l89*l87,l89*h87),min(h89*l87,h89*h87))
    h90=max(max(l89*l87,l89*h87),max(h89*l87,h89*h87))
    l91=max(l86,l90)
    h91=max(h86,h90)
    l92=min(l85,l91)
    h92=min(h85,h91)
    l93=min(min(l92*l84,l92*h84),min(h92*l84,h92*h84))
    h93=max(max(l92*l84,l92*h84),max(h92*l84,h92*h84))
    l80=-al(a)
    h80=-al(a)
    l81=min(min(l39*l39,l39*h39),min(h39*l39,h39*h39))
    h81=max(max(l39*l39,l39*h39),max(h39*l39,h39*h39))
    l82=min(min(l81*l80,l81*h80),min(h81*l80,h81*h80))
    h82=max(max(l81*l80,l81*h80),max(h81*l80,h81*h80))
    l83=exp(l82)
    h83=exp(h82)
    l94=min(min(l83*l93,l83*h93),min(h83*l93,h83*h93))
    h94=max(max(l83*l93,l83*h93),max(h83*l93,h83*h93))
    return h94
def Nl(a:Nat,i:Nat)->Real:
    l95=Fl(a,i)
    h95=Fh(a,i)
    l96=min(min(l95*l95,l95*h95),min(h95*l95,h95*h95))
    h96=max(max(l95*l95,l95*h95),max(h95*l95,h95*h95))
    return l96
def Nh(a:Nat,i:Nat)->Real:
    l95=Fl(a,i)
    h95=Fh(a,i)
    l96=min(min(l95*l95,l95*h95),min(h95*l95,h95*h95))
    h96=max(max(l95*l95,l95*h95),max(h95*l95,h95*h95))
    return h96
@table(3,NQ())
def Wl(a:Nat,i:Nat)->Real:
    l98=real(1)
    h98=real(1)
    l39=gr(i)
    h39=gr(i+1)
    l99=0 if i+1==NN() else scn(ww()+ww(),gr(i+1))
    h99=scn(ww()+ww(),gr(i))
    l100=min(min(l99*l39,l99*h39),min(h99*l39,h99*h39))
    h100=max(max(l99*l39,l99*h39),max(h99*l39,h99*h39))
    l101=l98-h100
    h101=h98-l100
    return l101
# Left out here: 89 repetitive lines, which define Wh, Hl, Hh.

def Ol(a:Nat,j:Nat)->Real:
    return sum(0 if b==a else ol(a,j,b) for b in range(5))
def Oh(a:Nat,j:Nat)->Real:
    return sum(0 if b==a else oh(a,j,b) for b in range(5))
@table(3,NQ())
def Ml(a:Nat,i:Nat)->Real:
    l8=Vl(a,i)
    h8=Vh(a,i)
    l116=Ol(a,i//1024)
    h116=Oh(a,i//1024)
    l117=l8+l116
    h117=h8+h116
    l118=mu()
    h118=mu()
    l119=l117-h118
    h119=h117-l118
    l53=Ul(a,i)
    h53=Uh(a,i)
    l120=min(min(l53*l119,l53*h119),min(h53*l119,h53*h119))
    h120=max(max(l53*l119,l53*h119),max(h53*l119,h53*h119))
    l79=Kl(a,i)
    h79=Kh(a,i)
    l121=l120-h79
    h121=h120-l79
    return l121
@table(3,NQ())
def Mh(a:Nat,i:Nat)->Real:
    l8=Vl(a,i)
    h8=Vh(a,i)
    l116=Ol(a,i//1024)
    h116=Oh(a,i//1024)
    l117=l8+l116
    h117=h8+h116
    l118=mu()
    h118=mu()
    l119=l117-h118
    h119=h117-l118
    l53=Ul(a,i)
    h53=Uh(a,i)
    l120=min(min(l53*l119,l53*h119),min(h53*l119,h53*h119))
    h120=max(max(l53*l119,l53*h119),max(h53*l119,h53*h119))
    l79=Kl(a,i)
    h79=Kh(a,i)
    l121=l120-h79
    h121=h120-l79
    return h121
def Dl(a:Nat,i:Nat)->Real:
    l122=Ml(a,i)
    h122=Mh(a,i)
    l53=Ul(a,i)
    h53=Uh(a,i)
    l123=min(min(l53*l122,l53*h122),min(h53*l122,h53*h122))
    h123=max(max(l53*l122,l53*h122),max(h53*l122,h53*h122))
    return l123
def Dh(a:Nat,i:Nat)->Real:
    l122=Ml(a,i)
    h122=Mh(a,i)
    l53=Ul(a,i)
    h53=Uh(a,i)
    l123=min(min(l53*l122,l53*h122),min(h53*l122,h53*h122))
    h123=max(max(l53*l122,l53*h122),max(h53*l122,h53*h122))
    return h123
def Ql(a:Nat,i:Nat)->Real:
    l125=AA(a)
    h125=AA(a)
    l122=Ml(a,i)
    h122=Mh(a,i)
    l126=min(min(l122*l125,l122*h125),min(h122*l125,h122*h125))
    h126=max(max(l122*l125,l122*h125),max(h122*l125,h122*h125))
    l127=be(a)
    h127=be(a)
    l95=Fl(a,i)
    h95=Fh(a,i)
    l128=min(min(l95*l127,l95*h127),min(h95*l127,h95*h127))
    h128=max(max(l95*l127,l95*h127),max(h95*l127,h95*h127))
    l129=l126-h128
    h129=h126-l128
    l130=min(min(l129*l129,l129*h129),min(h129*l129,h129*h129))
    h130=max(max(l129*l129,l129*h129),max(h129*l129,h129*h129))
    return l130
def Qh(a:Nat,i:Nat)->Real:
    l125=AA(a)
    h125=AA(a)
    l122=Ml(a,i)
    h122=Mh(a,i)
    l126=min(min(l122*l125,l122*h125),min(h122*l125,h122*h125))
    h126=max(max(l122*l125,l122*h125),max(h122*l125,h122*h125))
    l127=be(a)
    h127=be(a)
    l95=Fl(a,i)
    h95=Fh(a,i)
    l128=min(min(l95*l127,l95*h127),min(h95*l127,h95*h127))
    h128=max(max(l95*l127,l95*h127),max(h95*l127,h95*h127))
    l129=l126-h128
    h129=h126-l128
    l130=min(min(l129*l129,l129*h129),min(h129*l129,h129*h129))
    h130=max(max(l129*l129,l129*h129),max(h129*l129,h129*h129))
    return h130
def Rl(a:Nat,i:Nat)->Real:
    return min(gr(i),50)
def Rh(a:Nat,i:Nat)->Real:
    return 50 if i+1==NN() else min(gr(i+1),50)
def Bl(a:Nat,z:Nat,i:Nat)->Real:
    return Al(a,i) if z==0 else El(a,i) if z==1 else Xl(a,i) if z==2 else Pl(a,i) if z==3 else Ll(a,i) if z==4 else Rl(a,i)
@table(5,6,2*NN()-1)
def Tl(a:Nat,z:Nat,k:Nat)->Real:
    return min(Tl(a,z,2*(k-NN())),Tl(a,z,2*(k-NN())+1)) if NN()<=k and 2*(k-NN())+1<k else Bl(a,z,k)
def Bh(a:Nat,z:Nat,i:Nat)->Real:
    return Ah(a,i) if z==0 else Eh(a,i) if z==1 else Xh(a,i) if z==2 else Ph(a,i) if z==3 else Lh(a,i) if z==4 else Rh(a,i)
@table(5,6,2*NN()-1)
def Th(a:Nat,z:Nat,k:Nat)->Real:
    return max(Th(a,z,2*(k-NN())),Th(a,z,2*(k-NN())+1)) if NN()<=k and 2*(k-NN())+1<k else Bh(a,z,k)
def quadbad(l0:Real,h0:Real,l1:Real,h1:Real,l2:Real,h2:Real,l3:Real,h3:Real,l4:Real,h4:Real)->Nat:
    return 1 if (0.0)*l0+(-2363.0)*l1+(2363.0)*h2+(-4444.0)*l3+(4444.0)*h4<(0.0) or (0.0)*l0+(2363.0)*h1+(-2363.0)*l2+(4444.0)*h3+(-4444.0)*l4<(0.0) or (-5933493000000.0)*l0+(0.0)*l1+(2528410000000.0)*h2+(-674998500000.0)*l3+(4080081500000.0)*h4<(78095784703497.0) or (5933493000000.0)*h0+(0.0)*l1+(-2528410000000.0)*l2+(674998500000.0)*h3+(-4080081500000.0)*l4<(-78095784703497.0) or (5933493000000.0)*h0+(-2528410000000.0)*l1+(0.0)*l2+(-4080081500000.0)*l3+(674998500000.0)*h4<(-78095784703497.0) or (-5933493000000.0)*l0+(2528410000000.0)*h1+(0.0)*l2+(4080081500000.0)*h3+(-674998500000.0)*l4<(78095784703497.0) or (-253611000000.0)*l0+(15340875000.0)*h1+(92729125000.0)*h2+(0.0)*l3+(145541000000.0)*h4<(3337991644119.0) or (253611000000.0)*h0+(-15340875000.0)*l1+(-92729125000.0)*l2+(0.0)*l3+(-145541000000.0)*l4<(-3337991644119.0) or (-253611000000.0)*l0+(92729125000.0)*h1+(15340875000.0)*h2+(145541000000.0)*h3+(0.0)*l4<(3337991644119.0) or (253611000000.0)*h0+(-92729125000.0)*l1+(-15340875000.0)*l2+(-145541000000.0)*l3+(0.0)*l4<(-3337991644119.0) else 0
def sel(a:Nat,k0:Nat,k1:Nat,k2:Nat,k3:Nat,k4:Nat)->Nat:
    return k0 if a==0 else k1 if a==1 else k2 if a==2 else k3 if a==3 else k4
def tb(a:Nat,b:Nat,i:Nat,j:Nat)->Nat:
    return 1 if Th(a,5,i)+Th(b,5,j)+0.3<DD(a,b) or DD(a,b)+0.3+Th(a,5,i)<Tl(b,5,j) or DD(a,b)+0.3+Th(b,5,j)<Tl(a,5,i) else 0
def bad(k0:Nat,k1:Nat,k2:Nat,k3:Nat,k4:Nat)->Nat:
    return 1 if sum(tb(a,b,sel(a,k0,k1,k2,k3,k4),sel(b,k0,k1,k2,k3,k4)) for a in range(5) for b in range(a))!=0 else quadbad(max(Tl(0,5,k0)-0.15,0)**2,(Th(0,5,k0)+0.15)**2,max(Tl(1,5,k1)-0.15,0)**2,(Th(1,5,k1)+0.15)**2,max(Tl(2,5,k2)-0.15,0)**2,(Th(2,5,k2)+0.15)**2,max(Tl(3,5,k3)-0.15,0)**2,(Th(3,5,k3)+0.15)**2,max(Tl(4,5,k4)-0.15,0)**2,(Th(4,5,k4)+0.15)**2) if Th(0,5,k0)<49 and Th(1,5,k1)<49 and Th(2,5,k2)<49 and Th(3,5,k3)<49 and Th(4,5,k4)<49 else 0
def pick(k0:Nat,k1:Nat,k2:Nat,k3:Nat,k4:Nat,p:Real,v:Real,w:Real,l:Real)->Nat:
    def f(a:Nat,k:Nat)->Real:
        def d(z:Nat)->Real:
            return Th(a,z,k)-Tl(a,z,k)
        return -real(a+1) if k<NN() else (p*(d(0)+0.1*d(5)/(1+Tl(a,5,k)**2))+v*d(3)+w*d(4)+l*onn(a)*d(2))*(1000+a)
    s0=f(0,k0)
    s1=f(1,k1)
    s2=f(2,k2)
    s3=f(3,k3)
    s4=f(4,k4)
    return 0 if s0>max(max(s1,s2),max(s3,s4)) else 1 if s1>max(s2,max(s3,s4)) else 2 if s2>max(s3,s4) else 3 if s3>s4 else 4
def tst(k0:Nat,k1:Nat,k2:Nat,k3:Nat,k4:Nat)->Nat:
    l132=Tl(0,0,k0)
    h132=Th(0,0,k0)
    l133=Tl(1,0,k1)
    h133=Th(1,0,k1)
    l173=l132+l133
    h173=h132+h133
    l134=Tl(2,0,k2)
    h134=Th(2,0,k2)
    l174=l173+l134
    h174=h173+h134
    l135=Tl(3,0,k3)
    h135=Th(3,0,k3)
    l175=l174+l135
    h175=h174+h135
    l136=Tl(4,0,k4)
    h136=Th(4,0,k4)
    l176=l175+l136
    h176=h175+h136
    l177=mu()
    h177=mu()
    l178=l176-h177
    h178=h176-l177
    l142=Tl(0,2,k0)
    h142=Th(0,2,k0)
    l138=Tl(1,1,k1)
    h138=Th(1,1,k1)
    l179=min(min(l138*l142,l138*h142),min(h138*l142,h138*h142))
    h179=max(max(l138*l142,l138*h142),max(h138*l142,h138*h142))
    l180=l178-h179
    h180=h178-l179
    l181=real(1)
    h181=real(1)
    l162=real(1)
    h162=real(1)
    l163=l162-h142
    h163=h162-l142
    l164=real(1)
    h164=real(1)
    l143=Tl(1,2,k1)
    h143=Th(1,2,k1)
    l165=l164-h143
    h165=h164-l143
    l166=min(min(l165*l163,l165*h163),min(h165*l163,h165*h163))
    h166=max(max(l165*l163,l165*h163),max(h165*l163,h165*h163))
    l182=l181-h166
    h182=h181-l166
    l139=Tl(2,1,k2)
    h139=Th(2,1,k2)
    l183=min(min(l139*l182,l139*h182),min(h139*l182,h139*h182))
    h183=max(max(l139*l182,l139*h182),max(h139*l182,h139*h182))
    l184=l180-h183
    h184=h180-l183
    l147=Tl(0,3,k0)
    … (16 more lines like those above)
    h170=h169+h151
    l171=0.001
    h171=0.001
    l172=l170+l171
    h172=h170+h171
    l192=min(min(l172*l184,l172*h184),min(h172*l184,h172*h184))
    … (30 more lines like those above)
    h194=h192-l193
    return 0 if 0<l172 and 0<l194 else pick(k0,k1,k2,k3,k4,abs(h172),abs(l184+h184)/2+0.01,abs(h187),abs(l191+h191)/2)+1
def ch(a:Nat,t:Nat,k:Nat,s:Nat)->Nat:
    return 2*(k-NN())+s if a+1==t and (NN()<=k and 2*(k-NN())+1<k) else k
def ok(f:Nat,c:Nat,j:Nat,k0:Nat,k1:Nat,k2:Nat,k3:Nat,k4:Nat)->Nat:
    t=0 if bad(k0,k1,k2,k3,k4)!=0 else tst(k0,k1,k2,k3,k4)
    return 0 if f==0 else 1 if t==0 else ok(f-1,c-1,j//2,ch(0,t,k0,j%2),ch(1,t,k1,j%2),ch(2,t,k2,j%2),ch(3,t,k3,j%2),ch(4,t,k4,j%2)) if 0<c and f<82 else 0 if ok(f-1,c,j,ch(0,t,k0,0),ch(1,t,k1,0),ch(2,t,k2,0),ch(3,t,k3,0),ch(4,t,k4,0))==0 else ok(f-1,c,j,ch(0,t,k0,1),ch(1,t,k1,1),ch(2,t,k2,1),ch(3,t,k3,1),ch(4,t,k4,1))
def IN(a:Nat)->Real:
    return sum(Nh(a,i)*((gr(i+1)**3-gr(i)**3)*(pi*4/3)) for i in range(NQ()))
def IH(a:Nat)->Real:
    return sum(Hh(a,i)*((gr(i+1)**3-gr(i)**3)*(pi*4/3)) for i in range(NQ()))
def ID(a:Nat)->Real:
    return sum(Dh(a,i)*((gr(i+1)**3-gr(i)**3)*(pi*4/3)) for i in range(NQ()))
def IQ(a:Nat)->Real:
    return sum(Qh(a,i)*((gr(i+1)**3-gr(i)**3)*(pi*4/3)) for i in range(NQ()))
def dg(a:Nat,b:Nat,i:Nat)->Real:
    return DD(a,b)-0.3+real(i)/10000
def PK(a:Nat,b:Nat,r:Real)->Real:
    return sum(qq(a,k)*qq(b,l)*scn(vv(a,k)+vv(b,l),r) for k in range(2) for l in range(2))
assert NQ()+1<NN()
assert gr(0)==0
assert all(0<=gr(i) and gr(i)<=gr(i+1) for i in range(NN()))
assert 3.01<gr(NQ())
assert 0<ww()
assert all(0<vv(a,k) for a in range(5) for k in range(2))
assert all(0<YY(a) and 0<al(a) and 0<UU(a) for a in range(3))
assert all(a==b or RR(a)+RR(b)+0.3<DD(a,b) for a in range(3) for b in range(3))
assert all(gr(i+1)<=gr(1024*(i//1024+1)) for i in range(NQ()))
assert all(0.000001<Wl(0,i) for i in range(NQ()))
assert all(show(IN(a))<=1 for a in range(3))
assert all(show(ID(a))<=-1 for a in range(3))
assert all(show(UU(a)*(nf(a)**4*(sqrt(pi/(2*al(a)+2*al(a)))**3*IH(a))))<=1 for a in range(3))
assert all(0.3<DD(a,b) and pc(a,b)<=ZZ(a)*ZZ(b)/dg(a,b,i+1)-sum(max(qq(a,k)*qq(b,l)*scn(vv(a,k)+vv(b,l),dg(a,b,i+1)),qq(a,k)*qq(b,l)*scn(vv(a,k)+vv(b,l),dg(a,b,i))) for k in range(2) for l in range(2)) for a in range(5) for b in range(a) for i in range(6001))
assert -35.96356<=show(11*(0.999976*mu()-1/sqrt(2*pi*ww()))-sum(UU(a)+2*IQ(a) for a in range(3))+sum(sum(pc(a,b) for b in range(a))-PK(a,a,0)/2 for a in range(5)))
assert all(b==a or Rh(b,i)<DD(a,b)-0.3-gr(1024*(j+1)) or DD(a,b)+0.3+gr(1024*(j+1))<gr(i) or (ol(a,j,b)<=Vl(b,i) and Vh(b,i)<=oh(a,j,b)) for j in range(NQ()//1024+1) for a in range(3) for b in range(5) for i in range(NN()))
assert all(DD(a,b)<40 for a in range(3) for b in range(5))
assert all(ok(100,5,j,2*NN()-2,2*NN()-2,2*NN()-2,2*NN()-2,2*NN()-2)!=0 for j in range(32))
```

The certificate's arrays, by value or by size: ua: 102; uX: 102 × 3; uC: 2 × 6 × 102; gr: 262145; cf: 13 × 50; qq: 5 × 2; vv: 5 × 2; ww = 0.7018977743918349; YY = [4.015, 3.019486694058181, 3.019486694058181, 1.0, 1.0]; al = [7.850592406638434, 4.723500202083493, 4.723500202083493]; be = [-0.6412276301742054, -0.570317643969063, -0.570317643969063]; UU = [1.3491616913068394, 0.8106997212626048, 0.8106997212626048]; nf = [3.3422850243633353, 2.28330860995346, 2.28330860995346]; ol: 3 × 256 × 5; oh: 3 × 256 × 5; pc: 5 × 5; NQ = 181324; NN = 262144; mu = -0.2984862148243731.

The calls to `show` printed:

```text
[-30.51307534555161335471543 +/- 1.99e-25]
[0.9998548857874588051037610 +/- 2.95e-26]
[0.9998476524327378002446423 +/- 2.90e-26]
[0.9998476524327378002446423 +/- 2.90e-26]
[-1.000067380758441047986891 +/- 3.93e-25]
[-1.000042023407811069050595 +/- 1.51e-25]
[-1.000042023407811069050595 +/- 1.51e-25]
[0.9995973056925344239627778 +/- 3.63e-26]
[0.9996060012755245689280825 +/- 1.47e-26]
[0.9996060012755245689280825 +/- 1.47e-26]
[-35.96355242254838139003223 +/- 5.84e-25]
```

## Proof

Comments that start with `-->` or `/->` are Lean's own output: what is new in the first goal and its hypotheses before the next tactic, apart from very long entries. In them, … is a subterm that hasn't changed since that goal or hypothesis was last shown.

```lean
-- Left out here: 1340 repetitive declarations (Config, unit, unitOf, …, indexLE_energy).
section
noncomputable section
namespace W
open QM Finset Real
def ic (r:ℝ):ℝ := 1/max r 0.000001
@[fun_prop] lemma ic_c : Continuous ic := by
  unfold ic; fun_prop (disch := intros; positivity)
lemma i2 {V u:Space→ℝ} (hu:Test u) (h:Continuous V) : Integrable fun x=>V x*u x^2 := by
  simpa [sq,mul_assoc] using hu.integrable_mul (h.mul hu.continuous)
lemma tm {V u:Space→ℝ} (hu:Test u) (h:ContDiff ℝ (⊤:ℕ∞) V) : Test fun x=>V x*u x := ⟨h.mul hu.smooth,hu.compact.mul_left⟩
lemma spd {f:Space→ℝ} (h:ContDiff ℝ (⊤:ℕ∞) f) (v) : ContDiff ℝ (⊤:ℕ∞) (pd v f) :=
  (h.fderiv_right (by simp)).clm_apply contDiff_const
def Good (k:ℕ) (V:Space→ℝ) := Continuous V ∧ ∃ f:ℕ→Space→ℝ, (∀ i,Continuous (f i)) ∧ ∀ u,Test u → (∀ i<k,∫ x,f i x*u x=0) → 0 ≤ (∫ x,gradSq u x)/2+∫ x,V x*u x^2
lemma good0 {f:Space→ℝ} (h:ContDiff ℝ (⊤:ℕ∞) f) (p:∀ x,f x≠0) : Good 0 fun x=>lap f x/f x/2 := by
  have c2 (k) := (spd (spd h (unit k)) (unit k)).continuous
  --> c2 : ∀ (k : Fin 3), Continuous (pd (unit k) (pd (unit k) f))
  have c : Continuous fun x=>lap f x/f x/2 := ((continuous_finset_sum _ fun k _=>c2 k).div h.continuous p).div_const _
  refine ⟨c,fun _ _=>0,fun _=>continuous_const,fun u hu _=>?_⟩
  --> u : Space → ℝ;  hu : Test u;  x✝ : ∀ i < 0, ∫ (x : Space), (fun x x_1 => 0) i x * u x = 0
  --> ⊢ 0 ≤ (∫ (x : Space), gradSq u x) / 2 + ∫ (x : Space), (fun x => lap f x / f x / 2) x * u x ^ 2
  have hi : ContDiff ℝ (⊤:ℕ∞) fun x=>(f x)⁻¹ := h.inv p
  have t := tm (tm hu hu.smooth) hi
  --> t : Test fun x => (f x)⁻¹ * (u x * u x)
  have K (k) : 0 ≤ (∫ x,pd (unit k) u x^2)+∫ x,pd (unit k) (pd (unit k) f) x*((f x)⁻¹*(u x*u x)) := by
    rw [←sub_neg_eq_add,←t.by_parts ((spd h _).of_le (by simp)),sub_nonneg]
    --> ⊢ ∫ (x : Space), pd (unit k) f x * pd (unit k) (fun x => (f x)⁻¹ * (u x * u x)) x ≤ ∫ (x : Space), pd (unit k) u x ^ 2
    refine integral_mono ((t.pd _).integrable_mul (spd h _).continuous) (by fun_prop) fun x=>?_
    --> x : Space  ⊢ pd (unit k) f x * pd (unit k) (fun x => (f x)⁻¹ * (u x * u x)) x ≤ pd (unit k) u x ^ 2
    have d := hu.smooth.differentiable (by simp) x
    --> d : DifferentiableAt ℝ u x
    dsimp only
    rw [pd_mul (hi.differentiable (by simp) x) (d.fun_mul d),pd_mul d d,pd_comp (hasDerivAt_inv (p x)) (h.differentiable (by simp) x),←inv_pow]
    --> ⊢ pd (unit k) f x * (-(f x)⁻¹ ^ 2 * pd (unit k) f x * (u x * u x) + (f x)⁻¹ * (pd (unit k) u x * u x + u x * pd (unit k) u x)) ≤ pd (unit k) u x ^ 2
    nlinarith [sq_nonneg (pd (unit k) u x-(f x)⁻¹*pd (unit k) f x*u x)]
  have := sum_nonneg fun k (_:k∈univ)=>K k
  --> this : 0 ≤ ∑ i, ((∫ (x : Space), pd (unit i) u x ^ 2) + ∫ (x : Space), pd (unit i) (pd (unit i) f) x * ((f x)⁻¹ * (u x * u x)))
  rw [sum_add_distrib,←integral_finsetSum _ (fun _ _=>by fun_prop),←integral_finsetSum _ (fun k _=>t.integrable_mul (c2 k))] at this
  --> this : 0 ≤ (∫ (a : Space), ∑ i, pd (unit i) u a ^ 2) + ∫ (a : Space), ∑ i, pd (unit i) (pd (unit i) f) a * ((f a)⁻¹ * (u a * u a))
  have e (x) : lap f x/f x/2*u x^2=(∑ k,pd (unit k) (pd (unit k) f) x*((f x)⁻¹*(u x*u x)))/2 := by rw [←sum_mul,lap];/-> ⊢ (∑ k, pd (unit k) (pd (unit k) f) x) / f x / 2 * u x ^ 2 = (∑ i, pd (unit i) (pd (unit i) f) x) * ((f x)⁻¹ * (u x * u x)) / 2 -/ ring
  simp only [e,integral_div,gradSq];/-> ⊢ 0 ≤ (∫ (x : Space), ∑ k, pd (unit k) u x ^ 2) / 2 + (∫ (a : Space), ∑ k, pd (unit k) (pd (unit k) f) a * ((f a)⁻¹ * (u a * u a))) / 2 -/ linarith
lemma Good.mono {k V U} (h:Good k V) (c:Continuous U) (l:∀ x,V x ≤ U x) : Good k U := by
  obtain ⟨d,f,hf,h⟩:=h
  --> d : Continuous V;  f : ℕ → Space → ℝ;  hf : ∀ (i : ℕ), Continuous (f i)
  --> h : ∀ (u : Space → ℝ), Test u → (∀ i < k, ∫ (x : Space), f i x * u x = 0) → 0 ≤ (∫ (x : Space), gradSq u x) / 2 + ∫ (x : Space), V x * u x ^ 2
  refine ⟨c,f,hf,fun u hu o=>(h u hu o).trans (add_le_add le_rfl ?_)⟩
  --> u : Space → ℝ;  hu : Test u;  o : ∀ i < k, ∫ (x : Space), f i x * u x = 0
  --> ⊢ ∫ (x : Space), V x * u x ^ 2 ≤ ∫ (x : Space), U x * u x ^ 2
  exact integral_mono (i2 hu d) (i2 hu c) fun x=>mul_le_mul_of_nonneg_right (l x) (sq_nonneg _)
lemma Good.step {k V} (h:Good k V) {t:Space→ℝ} (ht:ContDiff ℝ (⊤:ℕ∞) t) (c:Space) {Y:ℝ} (hY:0<Y) :
    Good (k+1) fun x=>(1-sin (t x)^2)*V x-(sin (t x)^2*(Y*ic ‖x-c‖-Y^2/8)-gradSq t x/2) := by
  obtain ⟨d,f,hf,h⟩:=h
  --> d : Continuous V;  f : ℕ → Space → ℝ;  hf : ∀ (i : ℕ), Continuous (f i)
  --> h : ∀ (u : Space → ℝ), Test u → (∀ i < k, ∫ (x : Space), f i x * u x = 0) → 0 ≤ (∫ (x : Space), gradSq u x) / 2 + ∫ (x : Space), V x * u x ^ 2
  have ct:=ht.continuous
  --> ct : Continuous t
  have cg:Continuous (gradSq t) := continuous_finset_sum _ fun k _=>(spd ht _).continuous.pow 2
  have C:Continuous fun x=>(1-sin (t x)^2)*V x-(sin (t x)^2*(Y*ic ‖x-c‖-Y^2/8)-gradSq t x/2) := by fun_prop
  refine ⟨C,fun i x=>if i=k then exp (-Y*‖x-c‖)*sin (t x) else f i x*cos (t x),fun i=>by dsimp only;split_ifs <;> fun_prop,fun u hu o=>?_⟩
  --> u : Space → ℝ;  hu : Test u
  --> o : ∀ i < k + 1, ∫ (x : Space), (fun i x => if i = k then rexp (-Y * ‖x - c‖) * sin (t x) else f i x * cos (t x)) i x * u x = 0
  --> ⊢ 0 ≤ (∫ (x : Space), gradSq u x) / 2 + ∫ (x : Space), (fun x => …) x * u x ^ 2
  have a:=tm hu ht.sin
  --> a : Test fun x => sin (t x) * u x
  have b:=tm hu ht.cos
  --> b : Test fun x => cos (t x) * u x
  have A:=hydrogen_gap hY c a
  --> A : (-Y ^ 2 / 8 * ∫ (x : Space), (sin (t x) * u x) ^ 2) - 3 * Y ^ 5 / (8 * π) * (∫ (x : Space), rexp (-Y * ‖x - c‖) * (sin (t x) * u x)) ^ 2 ≤ form₁ (fun x => -Y / ‖x - c‖) (fun x => sin (t x) * u x) fun x => sin (t x) * u x
  have z:=o k (by omega)
  --> z : ∫ (x : Space), (fun i x => if i = k then rexp (-Y * ‖x - c‖) * sin (t x) else f i x * cos (t x)) k x * u x = 0
  simp only [if_true,mul_assoc] at z
  --> z : ∫ (x : Space), rexp (-Y * ‖x - c‖) * (sin (t x) * u x) = 0
  rw [z,form₁_self (by fun_prop) a.trial] at A
  --> A : … - 3 * Y ^ 5 / (8 * π) * 0 ^ 2 ≤ (∫ (x : Space), gradSq (fun x => sin (t x) * u x) x) / 2 + ∫ (x : Space), -Y / ‖x - c‖ * (sin (t x) * u x) ^ 2
  have B:=h _ b fun i hi=>by simpa [hi.ne,mul_assoc] using o i (by omega)
  --> B : 0 ≤ (∫ (x : Space), gradSq (fun x => cos (t x) * u x) x) / 2 + ∫ (x : Space), V x * (cos (t x) * u x) ^ 2
  have e (x) : gradSq (fun x=>sin (t x)*u x) x+gradSq (fun x=>cos (t x)*u x) x=gradSq u x+gradSq t x*u x^2 := by
    have d := hu.smooth.differentiable (by simp) x
    --> d : DifferentiableAt ℝ u x
    have e := ht.differentiable (by simp) x
    --> e : DifferentiableAt ℝ t x
    simp only [gradSq,sum_mul,←sum_add_distrib]
    --> ⊢ ∑ x_1, (pd (unit x_1) (fun x => sin (t x) * u x) x ^ 2 + pd (unit x_1) (fun x => cos (t x) * u x) x ^ 2) = ∑ x_1, (pd (unit x_1) u x ^ 2 + pd (unit x_1) t x ^ 2 * u x ^ 2)
    refine sum_congr rfl fun k _=>?_
    --> h : ∀ (u : Space → ℝ), Test u → (∀ i < k✝, ∫ (x : Space), f i x * u x = 0) → …
    --> o : ∀ i < k✝ + 1, ∫ (x : Space), (fun i x => if i = k✝ then rexp (-Y * ‖x - c‖) * sin (t x) else f i x * cos (t x)) i x * u x = 0
    --> k : Fin 3;  x✝ : k ∈ univ
    --> ⊢ pd (unit k) (fun x => sin (t x) * u x) x ^ 2 + pd (unit k) (fun x => cos (t x) * u x) x ^ 2 = pd (unit k) u x ^ 2 + pd (unit k) t x ^ 2 * u x ^ 2
    rw [pd_mul e.sin d,pd_mul e.cos d,pd_comp (hasDerivAt_sin _) e,pd_comp (hasDerivAt_cos _) e]
    --> ⊢ (cos (t x) * pd (unit k) t x * u x + sin (t x) * pd (unit k) u x) ^ 2 + (-sin (t x) * pd (unit k) t x * u x + cos (t x) * pd (unit k) u x) ^ 2 = …
    linear_combination (pd (unit k) u x^2+pd (unit k) t x^2*u x^2)*sin_sq_add_cos_sq (t x)
  have ig {u:Space→ℝ} (h:Test u):Integrable (fun x=>gradSq u x/2) := by fun_prop
  have iv {u:Space→ℝ} (h:Test u):Integrable (fun x=>-Y/‖x-c‖*u x^2) := by fun_prop
  have j:=i2 a (continuous_const (y:=Y^2/8))
  --> j : Integrable (fun x => Y ^ 2 / 8 * (sin (t x) * u x) ^ 2) volume
  have := integral_mono_ae ((((ig a).add (iv a)).add j).add ((ig b).add (i2 b d))) ((ig hu).add (i2 hu C)) (by
    --> ⊢ (((fun x => gradSq (fun x => sin (t x) * u x) x / 2) + fun x => -Y / ‖x - c‖ * (sin (t x) * u x) ^ 2) + fun x => Y ^ 2 / 8 * (sin (t x) * u x) ^ 2) + ((fun x => gradSq (fun x => cos (t x) * u x) x / 2) + fun x => V x * (cos (t x) * u x) ^ 2) ≤ᵐ[volume] (fun x => gradSq u x / 2) + fun x => ((1 - sin (t x) ^ 2) * V x - …) * u x ^ 2
    filter_upwards [volume.ae_ne c] with x hx
    --> x : Space;  hx : x ≠ c  ⊢ (… + …) x ≤ ((fun x => gradSq u x / 2) + …) x
    have l:ic ‖x-c‖ ≤ 1/‖x-c‖ := one_div_le_one_div_of_le (norm_sub_pos_iff.2 hx) (le_max_left _ _)
    simp only [Pi.add_apply,mul_pow,cos_sq']
    --> ⊢ … + -Y / ‖x - c‖ * (sin (t x) ^ 2 * u x ^ 2) + Y ^ 2 / 8 * (sin (t x) ^ 2 * u x ^ 2) + (… + V x * ((1 - sin (t x) ^ 2) * u x ^ 2)) ≤ gradSq u x / 2 + …
    linear_combination e x/2+(Y*sin (t x)^2*u x^2)*l)
  rw [integral_add' (((ig a).add (iv a)).add j) ((ig b).add (i2 b d)),integral_add' ((ig a).add (iv a)) j,integral_add' (ig a) (iv a),integral_add' (ig b) (i2 b d),integral_add' (ig hu) (i2 hu C)] at this
  simp only [integral_div,integral_const_mul] at this
  linarith
lemma Good.temple {k V} (h:Good k V) (w:Weight V) {u g:ℕ→Space→ℝ} (hu:∀ a,Trial (u a))
    (hg:∀ a f,Trial f→form₁ V (u a) f=∫ x,g a x*f x)
    (o:∀ a<k,∀ b<k,a≠b→∀ x,g a x*u b x=0) (d:∀ a<k,∫ x,g a x*u a x ≤  -1) {f} (hf:Test f) :
    0 ≤ form₁ V f f+∑ a∈range k,(∫ x,g a x*f x)^2 := by
  obtain ⟨_,p,hp,h⟩:=h
  --> left✝ : Continuous V;  p : ℕ → Space → ℝ;  hp : ∀ (i : ℕ), Continuous (p i)
  --> h : ∀ (u : Space → ℝ), Test u → (∀ i < k, ∫ (x : Space), p i x * u x = 0) → 0 ≤ (∫ (x : Space), gradSq u x) / 2 + ∫ (x : Space), V x * u x ^ 2
  have F:=isL2Form_form₁ w
  --> F : IsL2Form Trial (form₁ V)
  have A:FewBelow Test (form₁ V) 0 k := IndexLE.of_conditions F.test.toIsSubspace (range k) (fun i u=>∫ x,p i x*u x)
    (fun a _=>linearOn_overlap fun f hf=>hf.integrable_mul (hp a)) (by simp) fun f hf o=>by
      --> hf✝ : Test f✝;  o : ∀ a ∈ range k, ∫ (x : Space), p a x * f x = 0
      --> ⊢ 0 ≤ form₁ V f f - 0 * ∫ (x : Space), f x ^ 2
      simpa [form₁_self w hf.trial] using h f hf (by simpa using o)
  have B:=fewBelow_trial w A
  --> B : FewBelow Trial (form₁ V) 0 k
  simp only [FewBelow,zero_mul,sub_zero] at B
  --> B : IndexLE Trial (fun f => form₁ V f f) k
  have := F.toIsForm.finite_rank_le B (u:=u) (d:=fun _=>1) (fun a _=>hu a) (by simp) (fun x=>sum_nonneg fun a ha=>sum_nonneg fun b hb=>by
    --> x : ℕ → ℝ;  a : ℕ;  ha : a ∈ range k;  b : ℕ;  hb : b ∈ range k
    --> ⊢ 0 ≤ x a * (fun i j => -form₁ V (u i) (u j) - if i = j then 1 else 0) a b * x b
    rw [mem_range] at ha hb
    --> ha : a < k;  hb : b < k
    simp only [hg a _ (hu b)]
    --> ⊢ 0 ≤ x a * ((-∫ (x : Space), g a x * u b x) - if a = b then 1 else 0) * x b
    split_ifs with e
    --> e : a = b  ⊢ 0 ≤ x a * ((-∫ (x : Space), g a x * u b x) - 1) * x b
    · subst e;/-> hb : a < k  ⊢ 0 ≤ x a * ((-∫ (x : Space), g a x * u a x) - 1) * x a -/ nlinarith [d a ha,sq_nonneg (x a)]
    --> e : ¬a = b  ⊢ 0 ≤ x a * ((-∫ (x : Space), g a x * u b x) - 0) * x b
    · simp [o a ha b hb e]) f hf.trial
  --> this : 0 ≤ form₁ V f f + ∑ i ∈ range k, form₁ V (u i) f ^ 2 / 1
  simpa [hg _ f hf.trial] using this
lemma rpd {F G:ℝ→ℝ} (h:∀ s,HasDerivAt F (G s) s) (c:Space) (k) : pd (unit k) (fun x=>F (‖x-c‖^2))=fun x=>G (‖x-c‖^2)*(2*(x k-c k)) := by
  ext x;/-> x : Space  ⊢ pd (unit k) (fun x => F (‖x - c‖ ^ 2)) x = G (‖x - c‖ ^ 2) * (2 * (x.ofLp k - c.ofLp k)) -/ rw [pd_comp (f:=fun x=>‖x-c‖^2) (h _) ((differentiableAt_id.sub_const c).norm_sq ℝ),pd_norm_sq]
lemma ns (x c:Space) : ‖x-c‖^2=(x 0-c 0)^2+(x 1-c 1)^2+(x 2-c 2)^2 := by
  simp [EuclideanSpace.norm_sq_eq,Fin.sum_univ_three]
lemma rgrad {F G:ℝ→ℝ} (h:∀ s,HasDerivAt F (G s) s) (c x:Space) : gradSq (fun x=>F (‖x-c‖^2)) x=4*‖x-c‖^2*G (‖x-c‖^2)^2 := by
  simp only [gradSq,rpd h,Fin.sum_univ_three];rw [ns];ring
lemma rlap {F G H:ℝ→ℝ} (h:∀ s,HasDerivAt F (G s) s) (g:∀ s,HasDerivAt G (H s) s) (c x:Space) : lap (fun x=>F (‖x-c‖^2)) x=6*G (‖x-c‖^2)+4*‖x-c‖^2*H (‖x-c‖^2) := by
  have d:DifferentiableAt ℝ (fun x:Space=>G (‖x-c‖^2)) x := (g _).differentiableAt.comp x ((differentiableAt_id.sub_const c).norm_sq ℝ)
  have e (k) : pd (unit k) (fun x:Space=>2*(x k-c k)) x=2 := by simp (disch:=fun_prop) [pd_const_mul,pd_sub,pd_coord,pd_const]
  have m (k):=pd_mul (v:=unit k) d (g:=fun x:Space=>2*(x k-c k)) (by fun_prop)
  --> m : ∀ (k : Fin 3), pd (unit k) (fun y => G (‖y - c‖ ^ 2) * (2 * (y.ofLp k - c.ofLp k))) x = pd (unit k) (fun x => G (‖x - c‖ ^ 2)) x * (2 * (x.ofLp k - c.ofLp k)) + G (‖x - c‖ ^ 2) * pd (unit k) (fun x => 2 * (x.ofLp k - c.ofLp k)) x
  simp only [lap,rpd h,m,e,rpd g,Fin.sum_univ_three];rw [ns];ring
lemma lsum {f:ℕ→Space→ℝ} (h:∀ a,ContDiff ℝ (⊤:ℕ∞) (f a)) (s x) : lap (fun x=>∑ a∈s,f a x) x=∑ a∈s,lap (f a) x := by
  have e {f:ℕ→Space→ℝ} (h:∀ a,ContDiff ℝ (⊤:ℕ∞) (f a)) (v) : pd v (fun x=>∑ a∈s,f a x)=fun x=>∑ a∈s,pd v (f a) x := funext fun x=>pd_sum s fun a _=>(h a).differentiable (by simp) x
  unfold lap;rw [sum_comm];refine sum_congr rfl fun k _=>?_
  --> k : Fin 3;  x✝ : k ∈ univ
  --> ⊢ pd (unit k) (pd (unit k) fun x => ∑ a ∈ s, f a x) x = ∑ x_1 ∈ s, pd (unit k) (pd (unit k) (f x_1)) x
  rw [e h,e fun a=>spd (h a) _]
lemma green {V u f:Space→ℝ} (w:Weight V) (hu:Trial u) (hf:Trial f) (d:∀ k,Tempered (pd (unit k) u)) : form₁ V u f=∫ x,(-lap u x/2+V x*u x)*f x := by
  have i {p:Space→ℝ} (h:Tempered p) (v):Integrable fun x=>pd v p x*f x := by fun_prop
  have j (k):=i (d k) (unit k)
  --> j : ∀ (k : Fin 3), Integrable (fun x => pd (unit k) (pd (unit k) u) x * f x) volume
  have e (x) : (-lap u x/2+V x*u x)*f x=V x*(u x*f x)-(∑ k,pd (unit k) (pd (unit k) u) x*f x)/2 := by rw [←sum_mul,lap];/-> ⊢ ((-∑ k, pd (unit k) (pd (unit k) u) x) / 2 + V x * u x) * f x = V x * (u x * f x) - (∑ i, pd (unit i) (pd (unit i) u) x) * f x / 2 -/ ring
  simp only [e,form₁]
  --> ⊢ ∫ (x : Space), ∑ k, pd (unit k) u x * pd (unit k) f x / 2 + V x * (u x * f x) = ∫ (x : Space), V x * (u x * f x) - (∑ k, pd (unit k) (pd (unit k) u) x * f x) / 2
  rw [integral_sub (by fun_prop) ((integrable_finset_sum _ fun k _=>j k).div_const 2),integral_div,integral_finsetSum _ fun k _=>j k,integral_add (by fun_prop) (by fun_prop),integral_finsetSum _ fun k _=>by fun_prop]
  --> ⊢ (∑ i, ∫ (a : Space), pd (unit i) u a * pd (unit i) f a / 2) + ∫ (a : Space), V a * (u a * f a) = (∫ (a : Space), V a * (u a * f a)) - (∑ i, ∫ (a : Space), pd (unit i) (pd (unit i) u) a * f a) / 2
  simp only [integral_div,by_parts (d _) hf,Fin.sum_univ_three];/-> ⊢ (-∫ (x : Space), pd (unit 0) (pd (unit 0) u) x * f x) / 2 + (-∫ (x : Space), pd (unit 1) (pd (unit 1) u) x * f x) / 2 + (-∫ (x : Space), pd (unit 2) (pd (unit 2) u) x * f x) / 2 + ∫ (a : Space), V a * (u a * f a) = (∫ (a : Space), V a * (u a * f a)) - (((∫ (x : Space), pd (unit 0) (pd (unit 0) u) x * f x) + ∫ (x : Space), pd (unit 1) (pd (unit 1) u) x * f x) + ∫ (x : Space), pd (unit 2) (pd (unit 2) u) x * f x) / 2 -/ ring
@[fun_prop] lemma ic_s (c:Space) : Slow fun x:Space=>ic ‖x-c‖ := Slow.of_bounded (by fun_prop) (1/0.000001) fun x=>by
  --> ⊢ |ic ‖x - c‖| ≤ 1 / 1e-6
  unfold ic;rw [abs_of_nonneg (by positivity)];/-> ⊢ 1 / max ‖x - c‖ 1e-6 ≤ 1 / 1e-6 -/ exact one_div_le_one_div_of_le (by norm_num) (le_max_right _ _)
lemma cap {r:ℝ} (h:0 ≤ r) : 1/r ≤ ic r+0.00000025*(1/r^2) := by
  unfold ic
  --> ⊢ 1 / r ≤ 1 / max r 1e-6 + 25e-8 * (1 / r ^ 2)
  rcases le_total r 0.000001 with l|l
  --> l : r ≤ 1e-6
  · rw [max_eq_right l,←one_div_pow];/-> ⊢ 1 / r ≤ 1 / 1e-6 + 25e-8 * (1 / r) ^ 2 -/ nlinarith [sq_nonneg (1/r-2000000)]
  --> l : 1e-6 ≤ r
  · rw [max_eq_left l];/-> ⊢ 1 / r ≤ 1 / r + 25e-8 * (1 / r ^ 2) -/ exact le_add_of_nonneg_right (by positivity)
lemma quadr {F:Space→ℝ} (hF:Integrable F) (c:Space) {g M:ℕ→ℝ} {n} (g0:g 0=0) (p:∀ i ≤ n,0 ≤ g i) (m:∀ i<n,g i ≤ g (i+1))
    (h:∀ i<n,∀ x,g i ≤ ‖x-c‖ ∧ ‖x-c‖ ≤ g (i+1)→F x ≤ M i) (z:∀ x,g n ≤ ‖x-c‖→F x=0) :
    ∫ x,F x ≤ ∑ i∈range n,M i*((g (i+1)^3-g i^3)*(π*4/3)) := by
  rw [←setIntegral_eq_integral_of_forall_compl_eq_zero (s:=Metric.ball c (g n)) fun x hx=>z x (by simpa [dist_eq_norm] using hx)]
  --> ⊢ ∫ (x : Space) in Metric.ball c (g n), F x ≤ ∑ i ∈ range n, M i * ((g (i + 1) ^ 3 - g i ^ 3) * (π * 4 / 3))
  clear z
  induction n with
  --> p : ∀ i ≤ 0, 0 ≤ g i;  m : ∀ i < 0, g i ≤ g (i + 1)
  --> h : ∀ i < 0, ∀ (x : Space), g i ≤ ‖x - c‖ ∧ ‖x - c‖ ≤ g (i + 1) → F x ≤ M i
  --> ⊢ ∫ (x : Space) in Metric.ball c (g 0), F x ≤ ∑ i ∈ range 0, M i * ((g (i + 1) ^ 3 - g i ^ 3) * (π * 4 / 3))
  | zero => simp [g0]
  | succ n ih =>
    --> ih : (∀ i ≤ n, 0 ≤ g i) → (∀ i < n, g i ≤ g (i + 1)) → (∀ i < n, ∀ (x : Space), g i ≤ ‖x - c‖ ∧ ‖x - c‖ ≤ g (i + 1) → F x ≤ M i) → ∫ (x : Space) in Metric.ball c (g n), F x ≤ ∑ i ∈ range n, M i * ((g (i + 1) ^ 3 - g i ^ 3) * (π * 4 / 3))
    --> p : ∀ i ≤ n + 1, 0 ≤ g i;  m : ∀ i < n + 1, g i ≤ g (i + 1)
    --> h : ∀ i < n + 1, ∀ (x : Space), g i ≤ ‖x - c‖ ∧ ‖x - c‖ ≤ g (i + 1) → F x ≤ M i
    --> ⊢ ∫ (x : Space) in Metric.ball c (g (n + 1)), F x ≤ ∑ i ∈ range (n + 1), …
    have A:=ih (fun i _=>p i (by omega)) (fun i _=>m i (by omega)) (fun i _=>h i (by omega))
    --> A : ∫ (x : Space) in Metric.ball c (g n), F x ≤ ∑ i ∈ range n, M i * ((g (i + 1) ^ 3 - g i ^ 3) * (π * 4 / 3))
    have s:=Metric.ball_subset_ball (x:=c) (m n (by omega))
    --> s : Metric.ball c (g n) ⊆ Metric.ball c (g (n + 1))
    have B:=setIntegral_mono_on (s:=Metric.ball c (g (n+1)) \ Metric.ball c (g n)) (g:=fun _=>M n) hF.integrableOn
      ((integrableOn_const measure_ball_lt_top.ne).mono_set Set.diff_subset) (measurableSet_ball.diff measurableSet_ball) fun x hx=>h n (by omega) x (by
        --> x : Space;  hx : x ∈ Metric.ball c (g (n + 1)) \ Metric.ball c (g n)
        --> ⊢ g n ≤ ‖x - c‖ ∧ ‖x - c‖ ≤ g (n + 1)
        simp [dist_eq_norm] at hx;/-> hx : ‖x - c‖ < g (n + 1) ∧ g n ≤ ‖x - c‖ -/ exact ⟨hx.2,hx.1.le⟩)
    --> B : ∫ (x : Space) in Metric.ball c (g (n + 1)) \ Metric.ball c (g n), F x ≤ ∫ (x : Space) in Metric.ball c (g (n + 1)) \ Metric.ball c (g n), M n
    have v (r:ℝ) (h:0 ≤ r):volume.real (Metric.ball c r)=r^3*(π*4/3) := by
      rw [Measure.real,EuclideanSpace.volume_ball_fin_three,ENNReal.toReal_mul,ENNReal.toReal_pow,ENNReal.toReal_ofReal h,ENNReal.toReal_ofReal (by positivity)]
    rw [setIntegral_const,setIntegral_diff measurableSet_ball hF.integrableOn s,measureReal_diff s measurableSet_ball measure_ball_lt_top.ne,v _ (p _ le_rfl),v _ (p n (by omega)),smul_eq_mul] at B
    --> B : (∫ (x : Space) in Metric.ball c (g (n + 1)), F x) - ∫ (x : Space) in Metric.ball c (g n), F x ≤ (g (n + 1) ^ 3 * (π * 4 / 3) - g n ^ 3 * (π * 4 / 3)) * M n
    rw [sum_range_succ];/-> ⊢ … ≤ ∑ x ∈ range n, M x * ((g (x + 1) ^ 3 - g x ^ 3) * (π * 4 / 3)) + M n * ((g (n + 1) ^ 3 - g n ^ 3) * (π * 4 / 3)) -/ linarith
lemma two {F:Config 2→ℝ} (h:Integrable F) : ∫ y,F y=∫ x,∫ y,F ![x,y] := by
  have m:=(volume_preserving_finTwoArrow Space).symm
  rw [←m.integral_comp' F]
  exact integral_prod _ (m.integrable_comp_of_integrable h)
lemma gg {p:ℝ} (hp:0<p) {K:Space→ℝ} (w:Weight K) (c:Space) :
    ∫ x:Space,∫ y:Space,exp (-(2*p)*‖x-c‖^2)*exp (-(2*p)*‖y-c‖^2)*K (x-y)=√(π/(2*p+2*p))^3*∫ x,K x*exp (-p*‖x‖^2) := by
  have h:=hermiteGauss_interaction (p:=2*p) (q:=2*p) (l:=0) (m:=0) (P:=c) (Q:=c) (by positivity) (by positivity) w
  --> h : ∫ (x : Space) (y : Space), hermiteGauss (2 * p) 0 (c - x) * hermiteGauss (2 * p) 0 (c - y) * K (x - y) = (-1) ^ (0 0 + 0 1 + 0 2) * √(π / (2 * p + 2 * p)) ^ 3 * ∫ (x : Space), K (x - c) * hermiteGauss (2 * p * (2 * p) / (2 * p + 2 * p)) (0 + 0) (c - x)
  have z (p x) : hermiteGauss p 0 (c-x)=exp (-p*‖x-c‖^2) := by
    unfold hermiteGauss Numerics.qm_gauss_derivative;/-> ⊢ (∏ x_1, if 0 x_1 = 0 then 1 else -2 * p * if 0 x_1 = 1 then (c - x).ofLp x_1 else (c - x).ofLp x_1 * Numerics.qm_gauss_derivative (0 x_1 - 1) p ((c - x).ofLp x_1) + ↑(0 x_1 - 1) * Numerics.qm_gauss_derivative (0 x_1 - 2) p ((c - x).ofLp x_1)) * rexp (-p * ‖c - x‖ ^ 2) = rexp (-p * ‖x - c‖ ^ 2) -/ simp [norm_sub_rev]
  rw [show 2*p*(2*p)/(2*p+2*p)=p by field_simp;ring] at h
  --> h : … = … * ∫ (x : Space), K (x - c) * hermiteGauss p (0 + 0) (c - x)
  simp only [add_zero,z,Pi.zero_apply,pow_zero,one_mul] at h
  --> h : ∫ (x : Space) (y : Space), rexp (-(2 * p) * ‖x - c‖ ^ 2) * rexp (-(2 * p) * ‖y - c‖ ^ 2) * K (x - y) = √(π / (2 * p + 2 * p)) ^ 3 * ∫ (x : Space), K (x - c) * rexp (-p * ‖x - c‖ ^ 2)
  rw [h,integral_sub_right_eq_self (fun x=>K x*exp (-p*‖x‖^2)) c]
lemma occ {ψ:Config 11→ℝ} {f} (P:Pauli 6 ψ) (t:Test ψ) (n:∫ x,ψ x^2=1) (hf:Rapid f) (l:∫ x,f x*f x ≤ 1) (s:ℕ) (hs:s<2) :
    spinRdm₁ 6 ψ s f f+spinRdm₁ 6 ψ (1-s) f f-1 ≤ spinRdm₂ 6 ψ s (1-s) f f f f := by
  obtain ⟨m,a,b⟩:=exists_spinOrbitals (n:=2) (fun p=>p) (f:=fun _=>f) (by norm_num) P t.rapid n (fun _ _=>hf) (fun x=>by
    --> x : ℕ → ℝ
    simp [sum_range_succ,SpinOrbitals.δ];/-> ⊢ 0 ≤ x 0 * (1 - ∫ (y : Space), f y * f y) * x 0 + x 1 * (1 - ∫ (y : Space), f y * f y) * x 1 -/ nlinarith [sq_nonneg (x 0),sq_nonneg (x 1)])
  --> m : SpinOrbitals (fun p => p) (spinCount 11 6)
  --> a : ∀ p < 2, ∀ q < 2, p = q → m.γ p q = spinRdm₁ 6 ψ p f f
  --> b : ∀ p < 2, ∀ q < 2, ∀ r < 2, ∀ s < 2, p = r → q = s → m.Γ p q r s = spinRdm₂ 6 ψ p q f f f f
  have k:1-s<2 := by omega
  rw [←a s hs s hs rfl,←a _ k _ k rfl,←b s hs _ k s hs _ k rfl rfl]
  --> ⊢ m.γ s s + m.γ (1 - s) (1 - s) - 1 ≤ m.Γ s (1 - s) s (1 - s)
  have q:=real_inner_self_nonneg.trans_eq (m.Q s (1-s) s (1-s))
  --> q : 0 ≤ SpinOrbitals.δ s s * SpinOrbitals.δ (1 - s) (1 - s) - SpinOrbitals.δ s (1 - s) * SpinOrbitals.δ (1 - s) s - SpinOrbitals.δ s s * m.γ (1 - s) (1 - s) - SpinOrbitals.δ (1 - s) (1 - s) * m.γ s s + SpinOrbitals.δ s (1 - s) * m.γ s (1 - s) + SpinOrbitals.δ (1 - s) s * m.γ (1 - s) s + m.Γ s (1 - s) s (1 - s)
  have e:s≠1-s := by omega
  simp only [SpinOrbitals.δ,if_true,if_neg e,if_neg e.symm] at q
  --> q : 0 ≤ 1 * 1 - 0 * 0 - 1 * m.γ (1 - s) (1 - s) - 1 * m.γ s s + 0 * m.γ s (1 - s) + 0 * m.γ (1 - s) s + m.Γ s (1 - s) s (1 - s)
  linarith
def En (l h x:ℝ) := l ≤ x ∧ x ≤ h
section
variable {l h x L H y:ℝ}
lemma En.c (x) : En x x x := ⟨le_rfl,le_rfl⟩
lemma En.add (a:En l h x) (b:En L H y) : En (l+L) (h+H) (x+y) := ⟨add_le_add a.1 b.1,add_le_add a.2 b.2⟩
lemma En.sub (a:En l h x) (b:En L H y) : En (l-H) (h-L) (x-y) := ⟨sub_le_sub a.1 b.2,sub_le_sub a.2 b.1⟩
lemma En.mn (a:En l h x) (b:En L H y) : En (min l L) (min h H) (min x y) := ⟨min_le_min a.1 b.1,min_le_min a.2 b.2⟩
lemma En.mx (a:En l h x) (b:En L H y) : En (max l L) (max h H) (max x y) := ⟨max_le_max a.1 b.1,max_le_max a.2 b.2⟩
lemma En.sc (c) (a:En l h x) : En (min (c*l) (c*h)) (max (c*l) (c*h)) (c*x) := by
  obtain ⟨a,b⟩:=a
  rcases le_total 0 c with p|p
  · exact ⟨min_le_of_left_le (by nlinarith),le_max_of_le_right (by nlinarith)⟩
  · exact ⟨min_le_of_right_le (by nlinarith),le_max_of_le_left (by nlinarith)⟩
lemma En.mul (a:En l h x) (b:En L H y) : En (min (min (L*l) (L*h)) (min (H*l) (H*h))) (max (max (L*l) (L*h)) (max (H*l) (H*h))) (x*y) := by
  have c:=b.sc x
  --> c : En (min (x * L) (x * H)) (max (x * L) (x * H)) (x * y)
  rw [mul_comm x L,mul_comm x H] at c
  --> c : En (min (L * x) (H * x)) (max (L * x) (H * x)) (x * y)
  exact ⟨((a.sc L).mn (a.sc H)).1.trans c.1,c.2.trans ((a.sc L).mx (a.sc H)).2⟩
lemma En.sn (a:En l h x) : En (sin l-(h-l)) (sin l+(h-l)) (sin x) := by
  have b:=abs_sin_sub_sin_le x l
  --> b : |sin x - sin l| ≤ |x - l|
  rw [abs_of_nonneg (sub_nonneg.2 a.1),abs_le] at b
  --> b : -(x - l) ≤ sin x - sin l ∧ sin x - sin l ≤ x - l
  constructor <;> linarith [a.2,b.1,b.2]
lemma ic_a : Antitone ic := fun a b h=>one_div_le_one_div_of_le (by positivity) (max_le_max h le_rfl)
lemma ic_p (r) : 0 ≤ ic r := by unfold ic;positivity
lemma En.iv (a:En l h x) : En (ic h) (ic l) (ic x) := ⟨ic_a a.2,ic_a a.1⟩
lemma En.sm {n} {l h x:ℕ→ℝ} (a:∀ i<n,En (l i) (h i) (x i)) : En (∑ i∈range n,l i) (∑ i∈range n,h i) (∑ i∈range n,x i) :=
  ⟨sum_le_sum fun i m=>(a i (mem_range.1 m)).1,sum_le_sum fun i m=>(a i (mem_range.1 m)).2⟩
end
end W
end
end

-- Module Up
def Up.Facts : Prop :=
  (∀ «p» : ℕ, «p» < (102 : ℕ) → ((0 : ℝ) < (Numerics.«ua» «p»))) ∧
  (∀ «s» : ℕ, «s» < (2 : ℕ) → (∀ «i» : ℕ, «i» < (6 : ℕ) → ((0 : ℝ) < (Numerics.«uW» «s» «i» «i»)))) ∧
  (((((∑ «a» ∈ Finset.range (5 : ℕ), (∑ «b» ∈ Finset.range «a», (((Numerics.«ZZ» «a») * (Numerics.«ZZ» «b»)) / (Real.sqrt (∑ «k» ∈ Finset.range (3 : ℕ), (((Numerics.«XX» «a» «k») - (Numerics.«XX» «b» «k»)) ^ (2 : ℕ))))))) + (∑ «p» ∈ Finset.range (102 : ℕ), (∑ «q» ∈ Finset.range (102 : ℕ), (((Numerics.«uD» (0 : ℕ) «p» «q») + (Numerics.«uD» (1 : ℕ) «p» «q»)) * (Numerics.«uh» «p» «q»))))) + ((∑ «p» ∈ Finset.range (102 : ℕ), ((Numerics.«uJ» «p» «p») + (∑ «q» ∈ Finset.range «p», ((2 : ℝ) * (Numerics.«uJ» «p» «q»))))) / (2 : ℝ)))) < (-(30.51307 : ℝ))) ∧
  True
section
noncomputable section
namespace W
open QM Finset Real Numerics
lemma tri (w g:ℕ→ℕ→ℝ) (h:∀ r s,g r s=g s r) (n) : ∑ r∈range n,∑ s∈range n,w r s*g r s=∑ r∈range n,(w r r*g r r+∑ s∈range r,(w r s+w s r)*g r s) := by
  induction n with
  | zero => simp
  | succ n i =>
    rw [sum_range_succ,sum_range_succ (fun r=>_+_),←i]
    simp only [sum_range_succ,sum_add_distrib,add_mul,h n];ring
def bas (p:ℕ) := gto (ua p) !₂[uX p 0,uX p 1,uX p 2] (fun _=>0)
lemma upper (h:Up.Facts) : energyAt sites< -30.51307 := by
  obtain ⟨a,w,e,-⟩:=h
  --> a : ∀ p < 102, 0 < ua p;  w : ∀ s < 2, ∀ i < 6, 0 < uW s i i
  --> e : ∑ a ∈ range 5, ∑ b ∈ range a, ZZ a * ZZ b / √(∑ k ∈ range 3, (XX a k - XX b k) ^ 2) + ∑ p ∈ range 102, ∑ q ∈ range 102, (uD 0 p q + uD 1 p q) * uh p q + (∑ p ∈ range 102, (uJ p p + ∑ q ∈ range p, 2 * uJ p q)) / 2 < -30.51307
  try simp only [mem_range] at a w
  have t (p) (hp:p<102):Trial (bas p) := by have:=a p hp;unfold bas;/-> this : 0 < ua p  ⊢ Trial (gto (ua p) !₂[uX p 0, uX p 1, uX p 2] fun x => 0) -/ fun_prop (disch:=assumption)
  have o (s) (hs:s<2):Orbitals (6-s) (combine 102 bas (uU s)) := orbitals_of_gramSchmidt t uS (uC s) (uW s)
    (fun p hp q hq=>by unfold bas;rw [gto_overlap (add_pos (a p hp) (a q hq))];/-> s : ℕ;  hs : s < 2;  p : ℕ;  hp : p < 102;  q : ℕ;  hq : q < 102  ⊢ ∏ k, qm_overlap (ua p) (!₂[uX p 0, uX p 1, uX p 2].ofLp k) 0 (ua q) (!₂[uX q 0, uX q 1, uX q 2].ofLp k) 0 = uS p q -/ simp [uS,prod_range_succ,Fin.prod_univ_three])
    (fun j _ i _=>by rw [uW]) (fun i p=>by rw [uU]) (fun i _=>w s hs i (by omega))
  have H (p) (hp:p<102) (q) (hq:q<102):form₁ (fun y=> -((nucleiOf 5 ZZ XX).map fun n=>n.1/‖y-n.2‖).sum) (bas p) (bas q)=uh p q := by
    have:=t p hp;have:=t q hq
    --> this✝ : Trial (bas p);  this : Trial (bas q)
    have r (z r b:ℝ):z/r*b=z*(1/r*b) := by ring
    simp only [form₁,sum_nucleiOf,neg_mul,←sub_eq_add_neg,sum_mul,r (ZZ _)]
    --> ⊢ ∫ (x : Space), ∑ k, pd (unit k) (bas p) x * pd (unit k) (bas q) x / 2 - ∑ x_1 ∈ range 5, ZZ x_1 * (1 / ‖x - !₂[XX x_1 0, XX x_1 1, XX x_1 2]‖ * (bas p x * bas q x)) = uh p q
    simp (disch:=fun_prop) only [integral_sub,integral_finsetSum,integral_div,integral_const_mul]
    --> ⊢ ∑ x, (∫ (a : Space), pd (unit x) (bas p) a * pd (unit x) (bas q) a) / 2 - ∑ x ∈ range 5, ZZ x * ∫ (a : Space), 1 / ‖a - !₂[XX x 0, XX x 1, XX x 2]‖ * (bas p a * bas q a) = uh p q
    have P:=add_pos (a p hp) (a q hq)
    --> P : 0 < ua p + ua q
    simp only [bas,gto_slopes P,gto_coulomb P,uh]
    refine congrArg₂ _ ?_ (sum_congr rfl fun c _=>congrArg _ ?_)
    --> ⊢ ∑ x, (∏ x_1, if x_1 = x then qm_slopes (ua p) (![uX p 0, uX p 1, uX p 2] x_1) 0 (ua q) (![uX q 0, uX q 1, uX q 2] x_1) 0 else qm_overlap (ua p) (![uX p 0, uX p 1, uX p 2] x_1) 0 (ua q) (![uX q 0, uX q 1, uX q 2] x_1) 0) / 2 = (∑ k ∈ range 3, ∏ j ∈ range 3, if j = k then qm_slopes (ua p) (uX p j) 0 (ua q) (uX q j) 0 else qm_overlap (ua p) (uX p j) 0 (ua q) (uX q j) 0) / 2
    · simp [prod_range_succ,sum_range_succ,Fin.prod_univ_three,Fin.sum_univ_three];ring
    --> c : ℕ;  x✝ : c ∈ range 5
    --> ⊢ (2 * π / (ua p + ua q) * hermiteSum (ua p) !₂[uX p 0, uX p 1, uX p 2] (fun x => 0) (ua q) !₂[uX q 0, uX q 1, uX q 2] (fun x => 0) fun t => hermiteCoulomb 0 (ua p + ua q) t (productCentre (ua p) !₂[uX p 0, uX p 1, uX p 2] (ua q) !₂[uX q 0, uX q 1, uX q 2] - !₂[XX c 0, XX c 1, XX c 2])) = 2 * π / (ua p + ua q) * uK p q * boys 0 ((ua p + ua q) * ∑ k ∈ range 3, (uP p q k - XX c k) ^ 2)
    · simp [hermiteSum,hermiteCoulomb_zero,productCentre,uK,uP,prod_range_succ,sum_range_succ,mul_assoc]
  have G (p) (hp:p<102) (q) (hq:q<102) (r) (hr:r<102) (s) (hs:s<102): ∫ y,∫ z,(bas p*bas q) y*(bas r*bas s) z/‖y-z‖=ug p q r s := by
    simp only [Pi.mul_apply,bas];rw [gto_repulsion (add_pos (a p hp) (a q hq)) (add_pos (a r hr) (a s hs))]
    simp [ug,hermiteSum,hermiteCoulomb_zero,productCentre,uK,uP,prod_range_succ,sum_range_succ,mul_assoc]
  have sP (p q k):uP p q k=uP q p k := by simp only [uP,add_comm]
  have sK (p q):uK p q=uK q p := by
    refine prod_congr rfl fun k _=>?_
    --> k : ℕ;  x✝ : k ∈ range 3
    --> ⊢ qm_product (ua p) (uX p k) 0 (ua q) (uX q k) 0 0 = qm_product (ua q) (uX q k) 0 (ua p) (uX p k) 0 0
    unfold qm_product qm_expansion;simp;/-> ⊢ ua p * ua q / (ua p + ua q) * (uX p k - uX q k) ^ 2 = ua q * ua p / (ua q + ua p) * (uX q k - uX p k) ^ 2 -/ ring
  have s1 (p q r s):ug p q r s=ug p q s r := by simp only [ug,sP r s,sK r s,add_comm (ua r)]
  have s2 (p q r s):ug p q r s=ug q p r s := by simp only [ug,sP p q,sK p q,add_comm (ua p)]
  have J (p q):_=uJ p q := tri (uw p q) (ug p q) (s1 p q) 102
  --> J : ∀ (p q : ℕ), ∑ r ∈ range 102, ∑ s ∈ range 102, uw p q r s * ug p q r s = uJ p q
  have K:=tri (fun _ _=>1) uJ (fun p q=>by
    --> p q : ℕ  ⊢ uJ p q = uJ q p
    rw [←J,←J,sum_comm];refine sum_congr rfl fun r _=>sum_congr rfl fun s _=>?_
    --> r : ℕ;  x✝¹ : r ∈ range 102;  s : ℕ;  x✝ : s ∈ range 102
    --> ⊢ uw p q s r * ug p q s r = uw q p r s * ug q p r s
    have d (s p q):uD s p q=uD s q p := by simp only [uD,mul_comm]
    rw [s1,s2];simp only [uw,d _ q p,d _ s r];ring) 102
  --> K : ∑ r ∈ range 102, ∑ s ∈ range 102, 1 * uJ r s = ∑ r ∈ range 102, (1 * uJ r r + ∑ s ∈ range r, (1 + 1) * uJ r s)
  simp only [one_mul,one_add_one_eq_two] at K
  --> K : ∑ x ∈ range 102, ∑ x_1 ∈ range 102, uJ x x_1 = ∑ x ∈ range 102, (uJ x x + ∑ x_1 ∈ range x, 2 * uJ x x_1)
  rw [←K] at e
  --> e : … + (∑ x ∈ range 102, ∑ x_1 ∈ range 102, uJ x x_1) / 2 < -30.51307
  have A:Orbitals 6 _:=o 0 (by omega)
  --> A : Orbitals 6 (combine 102 bas (uU 0))
  have B:=o 1 (by omega)
  --> B : Orbitals (6 - 1) (combine 102 bas (uU 1))
  obtain ⟨T,P,N⟩:=occupy_spec (N:=11) A B rfl
  --> T : Trial (occupy 11 6 (combine 102 bas (uU 0)) (combine 102 bas (uU 1)))
  --> P : Pauli 6 (occupy 11 6 (combine 102 bas (uU 0)) (combine 102 bas (uU 1)))
  --> N : ∫ (x : Config 11), occupy 11 6 (combine 102 bas (uU 0)) (combine 102 bas (uU 1)) x ^ 2 = 1
  have E:=(elements_molecule 11 6 (nucleiOf 5 ZZ XX)).density t (P:=uD 0) (Q:=uD 1) A B rfl (fun _ _=>rfl) (fun _ _=>rfl)
  refine (regular_molecule 11 6 (nucleiOf 5 ZZ XX)).groundEnergy_lt ((smoothable_pauli 6).admits T P) ?_
  --> ⊢ (molecule 11 6 (nucleiOf 5 ZZ XX)).energy (occupy 11 6 (combine 102 bas (uU 0)) (combine 102 bas (uU 1))) < -30.51307 * ∫ (x : Config 11), occupy 11 6 (combine 102 bas (uU 0)) (combine 102 bas (uU 1)) x ^ 2
  rw [N,mul_one,←form_self,E,nuclearRepulsion_nucleiOf]
  refine lt_of_eq_of_lt (congrArg₂ (·+·) (congrArg₂ (·+·) rfl ?_) (congrArg (·/2) ?_)) e
  --> ⊢ ∑ p ∈ range 102, ∑ q ∈ range 102, (uD 0 p q + uD 1 p q) * form₁ (fun y => -(List.map (fun n => n.1 / ‖y - n.2‖) (nucleiOf 5 ZZ XX)).sum) (bas p) (bas q) = ∑ p ∈ range 102, ∑ q ∈ range 102, (uD 0 p q + uD 1 p q) * uh p q
  all_goals refine sum_congr rfl fun p hp=>sum_congr rfl fun q hq=>?_
  --> p : ℕ;  hp : p ∈ range 102;  q : ℕ;  hq : q ∈ range 102  ⊢ … = (uD 0 p q + uD 1 p q) * uh p q
  all_goals rw [mem_range] at hp hq
  --> hp : p < 102;  hq : q < 102
  · rw [H p hp q hq]
  --> hp : p < 102;  hq : q < 102
  --> ⊢ ∑ r ∈ range 102, ∑ s ∈ range 102, ((uD 0 p q + uD 1 p q) * (uD 0 r s + uD 1 r s) - uD 0 p s * uD 0 q r - uD 1 p s * uD 1 q r) * ∫ (y : Space) (z : Space), (bas p * bas q) y * (bas r * bas s) z / ‖y - z‖ = uJ p q
  · rw [←J];refine sum_congr rfl fun r hr=>sum_congr rfl fun s hs=>?_
    --> r : ℕ;  hr : r ∈ range 102;  s : ℕ;  hs : s ∈ range 102  ⊢ … = uw p q r s * ug p q r s
    rw [G p hp q hq r (mem_range.1 hr) s (mem_range.1 hs)];/-> ⊢ … * ug p q r s = uw p q r s * ug p q r s -/ rfl
end W
end
end

-- Module Nu
def Nu.Facts : Prop :=
  (((Numerics.«NQ») + (1 : ℕ)) < (Numerics.«NN»)) ∧
  ((Numerics.«gr» (0 : ℕ)) = (0 : ℝ)) ∧
  (∀ «i» : ℕ, «i» < (Numerics.«NN») → (((0 : ℝ) ≤ (Numerics.«gr» «i»)) ∧ ((Numerics.«gr» «i») ≤ (Numerics.«gr» («i» + (1 : ℕ)))))) ∧
  ((3.01 : ℝ) < (Numerics.«gr» (Numerics.«NQ»))) ∧
 … (the rest restates the numerics in Lean)
section
noncomputable section
namespace W
open QM Finset Real Numerics
def Bin (i:ℕ) (r:ℝ) := 0 ≤ gr i ∧ gr i ≤ r ∧ (i+1≠NN→ r ≤ gr (i+1))
def Gx (c k:ℕ) (s:ℝ) := ∑ j∈range 50,cb c k j*exp (-bb j*s)
def Cx (a:ℕ) (r:ℝ) := ∑ k∈range 2,qq a k*scn (ww+vv a k) r
lemma bp (j) : 0<bb j := by unfold bb;/-> ⊢ 0 < 2 ^ j / 64 -/ positivity
lemma En.ex {l h x} (a:En l h x) : En (exp l) (exp h) (exp x) := ⟨exp_le_exp.2 a.1,exp_le_exp.2 a.2⟩
lemma scq (v r) : scn v r=softCoulomb (1/√v) r := (softCoulomb_eq_boys _ _).symm
lemma sca (v) (r s:ℝ) (p:0 ≤ r) (h:r ≤ s) : scn v s ≤ scn v r := by
  simp only [scq,softCoulomb]
  refine mul_le_mul_of_nonneg_left (intervalIntegral.integral_mono (by positivity) (Continuous.intervalIntegrable (by fun_prop) _ _) (Continuous.intervalIntegrable (by fun_prop) _ _) fun t=>?_) (by positivity)
  simp only [neg_mul];gcongr
lemma anti {i r} (b:Bin i r) (f:ℝ→ℝ) (p:0 ≤ f r) (h:∀ r s,0 ≤ r→ r ≤ s→f s ≤ f r) : En (if i+1=NN then 0 else f (gr (i+1))) (f (gr i)) (f r) := by
  refine ⟨?_,h _ _ b.1 b.2.1⟩
  --> ⊢ (if i + 1 = NN then 0 else f (gr (i + 1))) ≤ f r
  split_ifs with e
  --> e : i + 1 = NN  ⊢ 0 ≤ f r
  exacts [p,h _ _ (b.1.trans b.2.1) (b.2.2 e)]
lemma Ie {i r} (b:Bin i r) : En (if i+1=NN then 0 else icn (gr (i+1))) (icn (gr i)) (ic r) := anti b ic (ic_p r) fun _ _ _ h=>ic_a h
lemma sce (v) {i r} (b:Bin i r) : En (if i+1=NN then 0 else scn v (gr (i+1))) (scn v (gr i)) (scn v r) := anti b _ (by rw [scq];exact softCoulomb_nonneg (by positivity) _) (sca v)
lemma Ce (a) {i r} (b:Bin i r) : En (Cl a i) (Ch a i) (Cx a r) := En.sm fun k _=>(sce _ b).sc _
lemma ee (j) {i r} (b:Bin i r) : En (el i j) (eh i j) (exp (-bb j*r^2)) := anti b (fun r=>exp (-bb j*r^2)) (exp_pos _).le fun r s p h=>by
  --> ⊢ rexp (-bb j * s ^ 2) ≤ rexp (-bb j * r ^ 2)
  have:=bp j;simp only [neg_mul];/-> this : 0 < bb j  ⊢ rexp (-(bb j * s ^ 2)) ≤ rexp (-(bb j * r ^ 2)) -/ gcongr
lemma Ge (c k) {i r} (b:Bin i r) : En (Gl c k i) (Gh c k i) (Gx c k (r^2)) := En.sm fun j _=>(ee j b).sc _
lemma Se (c k) {i r} (b:Bin i r) : En (Sl c k i) (Sh c k i) (r^2*Gx c k (r^2)) := by
  rw [Gx,mul_sum];refine En.sm fun j _=>?_
  --> j : ℕ;  x✝ : j < 50
  --> ⊢ En (min (cb c k j * sl i j) (cb c k j * sh i j)) (max (cb c k j * sl i j) (cb c k j * sh i j)) (r ^ 2 * (cb c k j * rexp (-bb j * r ^ 2)))
  rw [mul_left_comm];apply En.sc
  --> ⊢ En (sl i j) (sh i j) (r ^ 2 * rexp (-bb j * r ^ 2))
  have e:=ee j b;have p:=bp j
  --> e : En (el i j) (eh i j) (rexp (-bb j * r ^ 2));  p : 0 < bb j
  obtain ⟨a,b,d⟩:=b
  --> a : 0 ≤ gr i;  b : gr i ≤ r;  d : i + 1 ≠ NN → r ≤ gr (i + 1)
  have:=a.trans b
  --> this : 0 ≤ r
  refine ⟨(mul_le_mul_of_nonneg_left e.1 (sq_nonneg _)).trans (by gcongr),?_⟩
  --> ⊢ r ^ 2 * rexp (-bb j * r ^ 2) ≤ sh i j
  unfold sh;split_ifs with z
  --> z : i + 1 = NN  ⊢ r ^ 2 * rexp (-bb j * r ^ 2) ≤ 2 / bb j * rexp (-bb j * gr i ^ 2 / 2)
  · calc _  ≤  (2/bb j*exp (bb j*r^2/2))*exp (-bb j*r^2) := by
          gcongr;rw [div_mul_eq_mul_div,le_div_iff₀ p];/-> ⊢ r ^ 2 * bb j ≤ 2 * rexp (bb j * r ^ 2 / 2) -/ linarith [add_one_le_exp (bb j*r^2/2)]
      _  ≤  _ := by
          rw [mul_assoc,←exp_add];gcongr 2
          --> ⊢ bb j * r ^ 2 / 2 + -bb j * r ^ 2 ≤ -bb j * gr i ^ 2 / 2
          have:gr i^2 ≤ r^2 := by gcongr
          nlinarith
  --> z : ¬i + 1 = NN  ⊢ r ^ 2 * rexp (-bb j * r ^ 2) ≤ gr (i + 1) ^ 2 * eh i j
  · exact mul_le_mul (by gcongr;exact d z) e.2 (exp_pos _).le (sq_nonneg _)
def Vx (a:ℕ) (r:ℝ) : ℝ := (((Cx a r)-((ZZ a:ℝ)*(ic r)))*(1/0.999976:ℝ))
lemma Ve (a:ℕ) {i:ℕ} {r:ℝ} (b:Bin i r) : En (Vl a i) (Vh a i) (Vx a r) := by
  have t := (En.mul (En.sub (Ce a b) (En.mul (En.c (ZZ a)) (Ie b))) (En.c (1/0.999976)))
  exact t
def Xx (a:ℕ) (r:ℝ) : ℝ := ((sin (Gx (a+5) 0 (r^2)))*(sin (Gx (a+5) 0 (r^2))))
lemma Xe (a:ℕ) {i:ℕ} {r:ℝ} (b:Bin i r) : En (Xl a i) (Xh a i) (Xx a r) := by
  have t := (En.mul (En.sn (Ge (a+5) 0 b)) (En.sn (Ge (a+5) 0 b)))
  exact t
def Ex (a:ℕ) (r:ℝ) : ℝ := (((Xx a r)*(((YY a:ℝ)*(ic r))-(YY a*YY a/8:ℝ)))-(((2:ℝ)*(r^2*Gx (a+5) 1 (r^2)))*(Gx (a+5) 1 (r^2))))
lemma Ee (a:ℕ) {i:ℕ} {r:ℝ} (b:Bin i r) : En (El a i) (Eh a i) (Ex a r) := by
  have t := (En.sub (En.mul (Xe a b) (En.sub (En.mul (En.c (YY a)) (Ie b)) (En.c (YY a*YY a/8)))) (En.mul (En.mul (En.c (2)) (Se (a+5) 1 b)) (Ge (a+5) 1 b)))
  exact t
def Ax (a:ℕ) (r:ℝ) : ℝ := ((Vx a r)+((onn a:ℝ)*(Ex a r)))
lemma Ae (a:ℕ) {i:ℕ} {r:ℝ} (b:Bin i r) : En (Al a i) (Ah a i) (Ax a r) := by
  have t := (En.add (Ve a b) (En.mul (En.c (onn a)) (Ee a b)))
  --> t : En (Vl a i + min (min (El a i * onn a) (El a i * onn a)) (min (Eh a i * onn a) (Eh a i * onn a))) (Vh a i + max (max (El a i * onn a) (El a i * onn a)) (max (Eh a i * onn a) (Eh a i * onn a))) (Vx a r + onn a * Ex a r)
  exact t
def Px (a:ℕ) (r:ℝ) : ℝ := (Gx (a) 0 (r^2))
lemma Pe (a:ℕ) {i:ℕ} {r:ℝ} (b:Bin i r) : En (Pl a i) (Ph a i) (Px a r) := by
  have t := (Ge (a) 0 b)
  --> t : En (Gl a 0 i) (Gh a 0 i) (Gx a 0 (r ^ 2))
  exact t
def Lx (a:ℕ) (r:ℝ) : ℝ := (((3:ℝ)*(Gx (a) 1 (r^2)))+((2:ℝ)*(r^2*Gx (a) 2 (r^2))))
lemma Le (a:ℕ) {i:ℕ} {r:ℝ} (b:Bin i r) : En (Ll a i) (Lh a i) (Lx a r) := by
  have t := (En.add (En.mul (En.c (3)) (Ge (a) 1 b)) (En.mul (En.c (2)) (Se (a) 2 b)))
  --> t : En (min (min (Gl a 1 i * 3) (Gl a 1 i * 3)) (min (Gh a 1 i * 3) (Gh a 1 i * 3)) + min (min (Sl a 2 i * 2) (Sl a 2 i * 2)) (min (Sh a 2 i * 2) (Sh a 2 i * 2))) (max (max (Gl a 1 i * 3) (Gl a 1 i * 3)) (max (Gh a 1 i * 3) (Gh a 1 i * 3)) + max (max (Sl a 2 i * 2) (Sl a 2 i * 2)) (max (Sh a 2 i * 2) (Sh a 2 i * 2))) (3 * Gx a 1 (r ^ 2) + 2 * (r ^ 2 * Gx a 2 (r ^ 2)))
  exact t
def Ux (a:ℕ) (r:ℝ) : ℝ := ((((max (0:ℝ) ((1:ℝ)-((kk a:ℝ)*((r)*(r)))))*(max (0:ℝ) ((1:ℝ)-((kk a:ℝ)*((r)*(r))))))*(max (0:ℝ) ((1:ℝ)-((kk a:ℝ)*((r)*(r))))))*(Gx (a+10) 0 (r^2)))
lemma Ue (a:ℕ) {i:ℕ} {r:ℝ} (b:Bin i r) (q:En (gr i) (gr (i+1)) r) : En (Ul a i) (Uh a i) (Ux a r) := by
  have t := (En.mul (En.mul (En.mul (En.mx (En.c (0)) (En.sub (En.c (1)) (En.mul (En.c (kk a)) (En.mul (q) (q))))) (En.mx (En.c (0)) (En.sub (En.c (1)) (En.mul (En.c (kk a)) (En.mul (q) (q)))))) (En.mx (En.c (0)) (En.sub (En.c (1)) (En.mul (En.c (kk a)) (En.mul (q) (q)))))) (Ge (a+10) 0 b))
  exact t
def Kx (a:ℕ) (r:ℝ) : ℝ := (((3:ℝ)*(((((max (0:ℝ) ((1:ℝ)-((kk a:ℝ)*((r)*(r)))))*(max (0:ℝ) ((1:ℝ)-((kk a:ℝ)*((r)*(r))))))*(max (0:ℝ) ((1:ℝ)-((kk a:ℝ)*((r)*(r))))))*(Gx (a+10) 1 (r^2)))-((((3:ℝ)*(kk a:ℝ))*((max (0:ℝ) ((1:ℝ)-((kk a:ℝ)*((r)*(r)))))*(max (0:ℝ) ((1:ℝ)-((kk a:ℝ)*((r)*(r)))))))*(Gx (a+10) 0 (r^2)))))+(((2:ℝ)*((r)*(r)))*(((((((6:ℝ)*(kk a:ℝ))*(kk a:ℝ))*(max (0:ℝ) ((1:ℝ)-((kk a:ℝ)*((r)*(r))))))*(Gx (a+10) 0 (r^2)))-((((6:ℝ)*(kk a:ℝ))*((max (0:ℝ) ((1:ℝ)-((kk a:ℝ)*((r)*(r)))))*(max (0:ℝ) ((1:ℝ)-((kk a:ℝ)*((r)*(r)))))))*(Gx (a+10) 1 (r^2))))+((((max (0:ℝ) ((1:ℝ)-((kk a:ℝ)*((r)*(r)))))*(max (0:ℝ) ((1:ℝ)-((kk a:ℝ)*((r)*(r))))))*(max (0:ℝ) ((1:ℝ)-((kk a:ℝ)*((r)*(r))))))*(Gx (a+10) 2 (r^2))))))
lemma Ke (a:ℕ) {i:ℕ} {r:ℝ} (b:Bin i r) (q:En (gr i) (gr (i+1)) r) : En (Kl a i) (Kh a i) (Kx a r) := by
  have t := (En.add (En.mul (En.c (3)) (En.sub (En.mul (En.mul (En.mul (En.mx (En.c (0)) (En.sub (En.c (1)) (En.mul (En.c (kk a)) (En.mul (q) (q))))) (En.mx (En.c (0)) (En.sub (En.c (1)) (En.mul (En.c (kk a)) (En.mul (q) (q)))))) (En.mx (En.c (0)) (En.sub (En.c (1)) (En.mul (En.c (kk a)) (En.mul (q) (q)))))) (Ge (a+10) 1 b)) (En.mul (En.mul (En.mul (En.c (3)) (En.c (kk a))) (En.mul (En.mx (En.c (0)) (En.sub (En.c (1)) (En.mul (En.c (kk a)) (En.mul (q) (q))))) (En.mx (En.c (0)) (En.sub (En.c (1)) (En.mul (En.c (kk a)) (En.mul (q) (q))))))) (Ge (a+10) 0 b)))) (En.mul (En.mul (En.c (2)) (En.mul (q) (q))) (En.add (En.sub (En.mul (En.mul (En.mul (En.mul (En.c (6)) (En.c (kk a))) (En.c (kk a))) (En.mx (En.c (0)) (En.sub (En.c (1)) (En.mul (En.c (kk a)) (En.mul (q) (q)))))) (Ge (a+10) 0 b)) (En.mul (En.mul (En.mul (En.c (6)) (En.c (kk a))) (En.mul (En.mx (En.c (0)) (En.sub (En.c (1)) (En.mul (En.c (kk a)) (En.mul (q) (q))))) (En.mx (En.c (0)) (En.sub (En.c (1)) (En.mul (En.c (kk a)) (En.mul (q) (q))))))) (Ge (a+10) 1 b))) (En.mul (En.mul (En.mul (En.mx (En.c (0)) (En.sub (En.c (1)) (En.mul (En.c (kk a)) (En.mul (q) (q))))) (En.mx (En.c (0)) (En.sub (En.c (1)) (En.mul (En.c (kk a)) (En.mul (q) (q)))))) (En.mx (En.c (0)) (En.sub (En.c (1)) (En.mul (En.c (kk a)) (En.mul (q) (q)))))) (Ge (a+10) 2 b)))))
  exact t
def Fx (a:ℕ) (r:ℝ) : ℝ := (((nf a:ℝ)*(min (1:ℝ) (max (0:ℝ) ((100:ℝ)*((1.5:ℝ)-(r))))))*(exp ((-al a:ℝ)*((r)*(r)))))
lemma Fe (a:ℕ) {i:ℕ} {r:ℝ} (b:Bin i r) (q:En (gr i) (gr (i+1)) r) : En (Fl a i) (Fh a i) (Fx a r) := by
  have t := (En.mul (En.mul (En.c (nf a)) (En.mn (En.c (1)) (En.mx (En.c (0)) (En.mul (En.c (100)) (En.sub (En.c (1.5)) (q)))))) (En.ex (En.mul (En.c (-al a)) (En.mul (q) (q)))))
  exact t
def Nx (a:ℕ) (r:ℝ) : ℝ := ((Fx a r)*(Fx a r))
lemma Ne (a:ℕ) {i:ℕ} {r:ℝ} (b:Bin i r) (q:En (gr i) (gr (i+1)) r) : En (Nl a i) (Nh a i) (Nx a r) := by
  have t := (En.mul (Fe a b q) (Fe a b q))
  --> t : En (min (min (Fl a i * Fl a i) (Fl a i * Fh a i)) (min (Fh a i * Fl a i) (Fh a i * Fh a i))) (max (max (Fl a i * Fl a i) (Fl a i * Fh a i)) (max (Fh a i * Fl a i) (Fh a i * Fh a i))) (Fx a r * Fx a r)
  exact t
def Wx (a:ℕ) (r:ℝ) : ℝ := ((1:ℝ)-((r)*(scn (ww+ww) r)))
lemma We (a:ℕ) {i:ℕ} {r:ℝ} (b:Bin i r) (q:En (gr i) (gr (i+1)) r) : En (Wl a i) (Wh a i) (Wx a r) := by
  have t := (En.sub (En.c (1)) (En.mul (q) (sce (ww+ww) b)))
  exact t
def Hx (a:ℕ) (r:ℝ) : ℝ := ((((min (1:ℝ) (max (0:ℝ) ((100:ℝ)*((3.01:ℝ)-(r)))))*(r))*(ic (Wx a r)))*(exp ((-al a:ℝ)*((r)*(r)))))
lemma He (a:ℕ) {i:ℕ} {r:ℝ} (b:Bin i r) (q:En (gr i) (gr (i+1)) r) : En (Hl a i) (Hh a i) (Hx a r) := by
  have t := (En.mul (En.mul (En.mul (En.mn (En.c (1)) (En.mx (En.c (0)) (En.mul (En.c (100)) (En.sub (En.c (3.01)) (q))))) (q)) (En.iv (We a b q))) (En.ex (En.mul (En.c (-al a)) (En.mul (q) (q)))))
  exact t
def Mx (a:ℕ) (r o:ℝ) : ℝ := (((((Vx a r)+(o))-(mu:ℝ))*(Ux a r))-(Kx a r))
lemma Me (a:ℕ) {i:ℕ} {r o:ℝ} (b:Bin i r) (q:En (gr i) (gr (i+1)) r) (e:En (Ol a (i/1024)) (Oh a (i/1024)) o) : En (Ml a i) (Mh a i) (Mx a r o) := by
  have t := (En.sub (En.mul (En.sub (En.add (Ve a b) (e)) (En.c (mu))) (Ue a b q)) (Ke a b q))
  exact t
def Dx (a:ℕ) (r o:ℝ) : ℝ := ((Mx a r o)*(Ux a r))
lemma De (a:ℕ) {i:ℕ} {r o:ℝ} (b:Bin i r) (q:En (gr i) (gr (i+1)) r) (e:En (Ol a (i/1024)) (Oh a (i/1024)) o) : En (Dl a i) (Dh a i) (Dx a r o) := by
  have t := (En.mul (Me a b q e) (Ue a b q))
  --> t : En (min (min (Ul a i * Ml a i) (Ul a i * Mh a i)) (min (Uh a i * Ml a i) (Uh a i * Mh a i))) (max (max (Ul a i * Ml a i) (Ul a i * Mh a i)) (max (Uh a i * Ml a i) (Uh a i * Mh a i))) (Mx a r o * Ux a r)
  exact t
def Qx (a:ℕ) (r o:ℝ) : ℝ := ((((AA a:ℝ)*(Mx a r o))-((be a:ℝ)*(Fx a r)))*(((AA a:ℝ)*(Mx a r o))-((be a:ℝ)*(Fx a r))))
lemma Qe (a:ℕ) {i:ℕ} {r o:ℝ} (b:Bin i r) (q:En (gr i) (gr (i+1)) r) (e:En (Ol a (i/1024)) (Oh a (i/1024)) o) : En (Ql a i) (Qh a i) (Qx a r o) := by
  have t := (En.mul (En.sub (En.mul (En.c (AA a)) (Me a b q e)) (En.mul (En.c (be a)) (Fe a b q))) (En.sub (En.mul (En.c (AA a)) (Me a b q e)) (En.mul (En.c (be a)) (Fe a b q))))
  exact t
def Rx (a:ℕ) (r:ℝ) := min r 50
lemma Re (a) {i r} (b:Bin i r) : En (Rl a i) (Rh a i) (Rx a r) := by
  refine ⟨min_le_min b.2.1 le_rfl,?_⟩
  --> ⊢ Rx a r ≤ Rh a i
  unfold Rh;split_ifs with e
  --> e : i + 1 = NN  ⊢ Rx a r ≤ 50
  exacts [min_le_right _ _,min_le_min (b.2.2 e) le_rfl]
def Bx (a z:ℕ) (r:ℝ) := if z=0 then Ax a r else if z=1 then Ex a r else if z=2 then Xx a r else if z=3 then Px a r else if z=4 then Lx a r else Rx a r
def Enc (a k:ℕ) (r:ℝ) := ∀ z,En (Tl a z k) (Th a z k) (Bx a z r)
def Goal (r:ℕ→ℝ) := 0<((((((Px 0 (r 0))+(Px 1 (r 1)))+(Px 2 (r 2)))+(Px 3 (r 3)))+(Px 4 (r 4)))+(0.001:ℝ)) ∧ 0<((((((((((Ax 0 (r 0))+(Ax 1 (r 1)))+(Ax 2 (r 2)))+(Ax 3 (r 3)))+(Ax 4 (r 4)))-(mu:ℝ))-((Xx 0 (r 0))*(Ex 1 (r 1))))-(((1:ℝ)-(((1:ℝ)-(Xx 0 (r 0)))*((1:ℝ)-(Xx 1 (r 1)))))*(Ex 2 (r 2))))*((((((Px 0 (r 0))+(Px 1 (r 1)))+(Px 2 (r 2)))+(Px 3 (r 3)))+(Px 4 (r 4)))+(0.001:ℝ)))-(((((1:ℝ)-(Xx 0 (r 0)))*((1:ℝ)-(Xx 1 (r 1))))*((1:ℝ)-(Xx 2 (r 2))))*(((((Lx 0 (r 0))+(Lx 1 (r 1)))+(Lx 2 (r 2)))+(Lx 3 (r 3)))+(Lx 4 (r 4)))))
lemma itz {p:Prop} [Decidable p] {n:ℕ} (h:(if p then 0 else n+1)=0) : p := by by_contra c;/-> c : ¬p  ⊢ False -/ simp [c] at h
lemma tste {k0 k1 k2 k3 k4} {r:ℕ→ℝ} (h0:Enc 0 k0 (r 0)) (h1:Enc 1 k1 (r 1)) (h2:Enc 2 k2 (r 2)) (h3:Enc 3 k3 (r 3)) (h4:Enc 4 k4 (r 4)) (h:tst k0 k1 k2 k3 k4=0) : Goal r := by
  have z := itz h
  have a := (En.add (En.add (En.add (En.add (En.add (h0 3) (h1 3)) (h2 3)) (h3 3)) (h4 3)) (En.c (0.001)))
  --> a : En (Tl 0 3 k0 + Tl 1 3 k1 + Tl 2 3 k2 + Tl 3 3 k3 + Tl 4 3 k4 + 1e-3) (Th 0 3 k0 + Th 1 3 k1 + Th 2 3 k2 + Th 3 3 k3 + Th 4 3 k4 + 1e-3) (Bx 0 3 (r 0) + Bx 1 3 (r 1) + Bx 2 3 (r 2) + Bx 3 3 (r 3) + Bx 4 3 (r 4) + 1e-3)
  have b := (En.sub (En.mul (En.sub (En.sub (En.sub (En.add (En.add (En.add (En.add (h0 0) (h1 0)) (h2 0)) (h3 0)) (h4 0)) (En.c (mu))) (En.mul (h0 2) (h1 1))) (En.mul (En.sub (En.c (1)) (En.mul (En.sub (En.c (1)) (h0 2)) (En.sub (En.c (1)) (h1 2)))) (h2 1))) (En.add (En.add (En.add (En.add (En.add (h0 3) (h1 3)) (h2 3)) (h3 3)) (h4 3)) (En.c (0.001)))) (En.mul (En.mul (En.mul (En.sub (En.c (1)) (h0 2)) (En.sub (En.c (1)) (h1 2))) (En.sub (En.c (1)) (h2 2))) (En.add (En.add (En.add (En.add (h0 4) (h1 4)) (h2 4)) (h3 4)) (h4 4))))
  exact ⟨z.1.trans_le a.1,z.2.trans_le b.1⟩
lemma f_n (h:Nu.Facts) : type_of% (h.1) := h.1
lemma f_g0 (h:Nu.Facts) : type_of% (h.2.1) := h.2.1
lemma f_gp (h:Nu.Facts) : type_of% (h.2.2.1) := h.2.2.1
lemma f_gq (h:Nu.Facts) : type_of% (h.2.2.2.1) := h.2.2.2.1
lemma f_w (h:Nu.Facts) : type_of% (h.2.2.2.2.1) := h.2.2.2.2.1
lemma f_v (h:Nu.Facts) : type_of% (h.2.2.2.2.2.1) := h.2.2.2.2.2.1
lemma f_p (h:Nu.Facts) : type_of% (h.2.2.2.2.2.2.1) := h.2.2.2.2.2.2.1
lemma f_sep (h:Nu.Facts) : type_of% (h.2.2.2.2.2.2.2.1) := h.2.2.2.2.2.2.2.1
lemma f_sh (h:Nu.Facts) : type_of% (h.2.2.2.2.2.2.2.2.1) := h.2.2.2.2.2.2.2.2.1
lemma f_wl (h:Nu.Facts) : type_of% (h.2.2.2.2.2.2.2.2.2.1) := h.2.2.2.2.2.2.2.2.2.1
lemma f_iN (h:Nu.Facts) : type_of% (h.2.2.2.2.2.2.2.2.2.2.1) := h.2.2.2.2.2.2.2.2.2.2.1
lemma f_iD (h:Nu.Facts) : type_of% (h.2.2.2.2.2.2.2.2.2.2.2.1) := h.2.2.2.2.2.2.2.2.2.2.2.1
lemma f_iH (h:Nu.Facts) : type_of% (h.2.2.2.2.2.2.2.2.2.2.2.2.1) := h.2.2.2.2.2.2.2.2.2.2.2.2.1
lemma f_pc (h:Nu.Facts) : type_of% (h.2.2.2.2.2.2.2.2.2.2.2.2.2.1) := h.2.2.2.2.2.2.2.2.2.2.2.2.2.1
lemma f_fin (h:Nu.Facts) : type_of% (h.2.2.2.2.2.2.2.2.2.2.2.2.2.2.1) := h.2.2.2.2.2.2.2.2.2.2.2.2.2.2.1
lemma f_o (h:Nu.Facts) : type_of% (h.2.2.2.2.2.2.2.2.2.2.2.2.2.2.2.1) := h.2.2.2.2.2.2.2.2.2.2.2.2.2.2.2.1
lemma f_d (h:Nu.Facts) : type_of% (h.2.2.2.2.2.2.2.2.2.2.2.2.2.2.2.2.1) := h.2.2.2.2.2.2.2.2.2.2.2.2.2.2.2.2.1
lemma f_ok (h:Nu.Facts) : type_of% (h.2.2.2.2.2.2.2.2.2.2.2.2.2.2.2.2.2.1) := h.2.2.2.2.2.2.2.2.2.2.2.2.2.2.2.2.2.1
end W
end
end

-- Module Tr
section
noncomputable section
namespace W
open QM Finset Real Numerics
def st (a:ℕ):Space := !₂[XX a 0,XX a 1,XX a 2]
def Near (R:ℕ→Space) := ∀ a<5,‖R a-st a‖ ≤ 0.15
lemma dd (a b) : DD a b=‖st a-st b‖ := by
  unfold DD;split_ifs with e
  --> e : a = b  ⊢ 0 = ‖st a - st b‖
  · simp [e]
  --> e : ¬a = b  ⊢ √(∑ k ∈ range 3, (XX a k - XX b k) ^ 2) = ‖st a - st b‖
  · rw [←sqrt_sq (norm_nonneg (st a-st b)),ns];/-> ⊢ … = √(((st a).ofLp 0 - (st b).ofLp 0) ^ 2 + ((st a).ofLp 1 - (st b).ofLp 1) ^ 2 + ((st a).ofLp 2 - (st b).ofLp 2) ^ 2) -/ simp [st,sum_range_succ]
lemma t3 (a b c:Space) : ‖b-c‖ ≤ ‖a-b‖+‖a-c‖ ∧ ‖a-b‖ ≤ ‖a-c‖+‖b-c‖ ∧ ‖a-c‖ ≤ ‖a-b‖+‖b-c‖ := by
  simp only [←dist_eq_norm];/-> ⊢ dist b c ≤ dist a b + dist a c ∧ dist a b ≤ dist a c + dist b c ∧ dist a c ≤ dist a b + dist b c -/ exact ⟨dist_triangle_left _ _ _,dist_triangle_right _ _ _,dist_triangle _ _ _⟩
variable {R:ℕ→Space}
lemma Near.d (n:Near R) {a b} (ha:a<5) (hb:b<5) : En (DD a b-0.3) (DD a b+0.3) ‖R a-R b‖ := by
  obtain ⟨_,_,_⟩:=t3 (R a) (R b) (st b)
  --> left✝¹ : ‖R b - st b‖ ≤ ‖R a - R b‖ + ‖R a - st b‖;  left✝ : ‖R a - R b‖ ≤ ‖R a - st b‖ + ‖R b - st b‖
  --> right✝ : ‖R a - st b‖ ≤ ‖R a - R b‖ + ‖R b - st b‖
  obtain ⟨_,_,_⟩:=t3 (R a) (st a) (st b)
  --> left✝¹ : ‖st a - st b‖ ≤ ‖R a - st a‖ + ‖R a - st b‖
  --> left✝ : ‖R a - st a‖ ≤ ‖R a - st b‖ + ‖st a - st b‖
  --> right✝ : ‖R a - st b‖ ≤ ‖R a - st a‖ + ‖st a - st b‖
  rw [dd];/-> ⊢ En (‖st a - st b‖ - 0.3) (‖st a - st b‖ + 0.3) ‖R a - R b‖ -/ constructor <;> linarith [n a ha,n b hb]
lemma fb (g:ℕ→ℝ) (r) (z:g 0 ≤ r) (n) (h:r<g n) : ∃ i<n,En (g i) (g (i+1)) r := by
  induction n with
  | zero => linarith
  | succ n ih =>
    rcases lt_or_ge r (g n) with l|l
    · obtain ⟨i,_,e⟩:=ih l;exact ⟨i,by omega,e⟩
    · exact ⟨n,by omega,l,h.le⟩
macro "mr" : term => `(by omega)
lemma bq (h:Nu.Facts) {i r} (l:i<NN) (e:En (gr i) (gr (i+1)) r) : Bin i r := ⟨(f_gp h i mr).1,e.1,fun _=>e.2⟩
lemma eb (h:Nu.Facts) {r} (p:0 ≤ r) : ∃ i<NN,Bin i r := by
  have:=f_n h
  --> this : NQ + 1 < NN
  rcases lt_or_ge r (gr (NN-1)) with l|l
  --> l : r < gr (NN - 1)
  · obtain ⟨i,_,e⟩:=fb gr r ((f_g0 h).trans_le p) _ l
    --> i : ℕ;  left✝ : i < NN - 1;  e : En (gr i) (gr (i + 1)) r
    exact ⟨i,by omega,bq h (by omega) e⟩
  --> l : gr (NN - 1) ≤ r
  · exact ⟨NN-1,by omega,(f_gp h _ mr).1,l,by omega⟩
inductive Cov (r:ℝ) : ℕ→Prop
  | leaf {k} : k<NN → Bin k r → Cov r k
  | node {k} (s) : s<2 → (NN ≤ k ∧ 2*(k-NN)+1<k) → Cov r (2*(k-NN)+s) → Cov r k
lemma root (h:Nu.Facts) {r} (p:0 ≤ r) : Cov r (2*NN-2) := by
  have:=f_n h
  --> this : NQ + 1 < NN
  have A (m) : m<NN→∃ k,2*m ≤ k ∧ k<NN+m ∧ Cov r k := by
    induction m with
    --> ⊢ 0 < NN → ∃ k, 2 * 0 ≤ k ∧ k < NN + 0 ∧ Cov r k
    | zero => intro _;obtain ⟨i,l,b⟩:=eb h p;/-> a✝ : 0 < NN;  i : ℕ;  l : i < NN;  b : Bin i r -/ exact ⟨i,by omega,l,.leaf l b⟩
    | succ m ih =>
      --> ih : m < NN → ∃ k, 2 * m ≤ k ∧ k < NN + m ∧ Cov r k
      --> ⊢ m + 1 < NN → ∃ k, 2 * (m + 1) ≤ k ∧ k < NN + (m + 1) ∧ Cov r k
      intro _;obtain ⟨k,_,_,c⟩:=ih (by omega)
      --> a✝ : m + 1 < NN;  k : ℕ;  left✝¹ : 2 * m ≤ k;  left✝ : k < NN + m;  c : Cov r k
      by_cases e:2*(m+1) ≤ k
      --> e : 2 * (m + 1) ≤ k
      · exact ⟨k,e,by omega,c⟩
      --> e : ¬2 * (m + 1) ≤ k
      · exact ⟨NN+m,by omega,by omega,.node (k-2*m) (by omega) (by omega) (by convert c using 1;/-> ⊢ 2 * (NN + m - NN) + (k - 2 * m) = k -/ omega)⟩
  obtain ⟨k,_,_,c⟩:=A (NN-1) (by omega)
  --> k : ℕ;  left✝¹ : 2 * (NN - 1) ≤ k;  left✝ : k < NN + (NN - 1);  c : Cov r k
  convert c using 1;/-> ⊢ 2 * NN - 2 = k -/ omega
lemma Cov.enc {r k} (c:Cov r k) (a) : Enc a k r := by
  intro z
  --> z : ℕ  ⊢ En (Tl a z k) (Th a z k) (Bx a z r)
  induction c with
  | leaf l b =>
    --> l : k✝ < NN;  b : Bin k✝ r  ⊢ En (Tl a z k✝) (Th a z k✝) (Bx a z r)
    rw [Tl,Th,if_neg (by omega),if_neg (by omega)]
    --> ⊢ En (Bl a z k✝) (Bh a z k✝) (Bx a z r)
    unfold Bl Bh Bx;split_ifs
    --> h✝ : z = 0  ⊢ En (Al a k✝) (Ah a k✝) (Ax a r)
    exacts [Ae a b,Ee a b,Xe a b,Pe a b,Le a b,Re a b]
  | node s l g c i =>
    --> s : ℕ;  l : s < 2;  g : NN ≤ k✝ ∧ 2 * (k✝ - NN) + 1 < k✝;  c : Cov r (2 * (k✝ - NN) + s)
    --> i : En (Tl a z (2 * (k✝ - NN) + s)) (Th a z (2 * (k✝ - NN) + s)) (Bx a z r)
    --> ⊢ En (Tl a z k✝) (Th a z k✝) (Bx a z r)
    rw [Tl,Th,if_pos g,if_pos g]
    --> ⊢ En (min (Tl a z (2 * (k✝ - NN))) (Tl a z (2 * (k✝ - NN) + 1))) (max (Th a z (2 * (k✝ - NN))) (Th a z (2 * (k✝ - NN) + 1))) (Bx a z r)
    interval_cases s
    --> l : 0 < 2;  c : Cov r (2 * (k✝ - NN) + 0)
    --> i : En (Tl a z (2 * (k✝ - NN) + 0)) (Th a z (2 * (k✝ - NN) + 0)) (Bx a z r)
    · exact ⟨min_le_of_left_le i.1,le_max_of_le_left i.2⟩
    --> l : 1 < 2;  c : Cov r (2 * (k✝ - NN) + 1)
    --> i : En (Tl a z (2 * (k✝ - NN) + 1)) (Th a z (2 * (k✝ - NN) + 1)) (Bx a z r)
    · exact ⟨min_le_of_right_le i.1,le_max_of_le_right i.2⟩
lemma Cov.r {r k} (c:Cov r k) (a) : En (Tl a 5 k) (Th a 5 k) (min r 50) := c.enc a 5
lemma child {r:ℕ→ℝ} {k:ℕ→ℕ} (c:∀ a<5,Cov (r a) (k a)) (t) : ∃ s<2,∀ a<5,Cov (r a) (ch a t (k a) s) := by
  by_cases e:∃ a<5,a+1=t ∧ NN ≤ k a
  --> e : ∃ a < 5, a + 1 = t ∧ NN ≤ k a
  · obtain ⟨a,l,e,g⟩:=e
    --> a : ℕ;  l : a < 5;  e : a + 1 = t;  g : NN ≤ k a
    cases c a l with
    --> a✝¹ : k a < NN;  a✝ : Bin (k a) (r a)
    | leaf => omega
    | node s p _ d =>
      --> s : ℕ;  p : s < 2;  a✝ : NN ≤ k a ∧ 2 * (k a - NN) + 1 < k a;  d : Cov (r a) (2 * (k a - NN) + s)
      refine ⟨s,p,fun b m=>?_⟩
      --> b : ℕ;  m : b < 5  ⊢ Cov (r b) (ch b t (k b) s)
      unfold ch;split_ifs
      --> h✝ : b + 1 = t ∧ NN ≤ k b ∧ 2 * (k b - NN) + 1 < k b  ⊢ Cov (r b) (2 * (k b - NN) + s)
      · rwa [show b=a by omega]
      --> h✝ : ¬(b + 1 = t ∧ NN ≤ k b ∧ 2 * (k b - NN) + 1 < k b)  ⊢ Cov (r b) (k b)
      · exact c b m
  --> e : ¬∃ a < 5, a + 1 = t ∧ NN ≤ k a
  · exact ⟨0,by omega,fun a l=>by rw [ch,if_neg fun h=>e ⟨a,l,h.1,h.2.1⟩];/-> a : ℕ;  l : a < 5  ⊢ Cov (r a) (k a) -/ exact c a l⟩
lemma qb (x:Space) (l h:ℕ→ℝ) (e:∀ a<5,En (l a) (h a) (‖x-st a‖^2)) : quadbad (l 0) (h 0) (l 1) (h 1) (l 2) (h 2) (l 3) (h 3) (l 4) (h 4)=0 := by
  have a:=e 0 (by omega);have b:=e 1 (by omega);have c:=e 2 (by omega);have d:=e 3 (by omega);have f:=e 4 (by omega)
  --> a : En (l 0) (h 0) (‖x - st 0‖ ^ 2);  b : En (l 1) (h 1) (‖x - st 1‖ ^ 2)
  --> c : En (l 2) (h 2) (‖x - st 2‖ ^ 2);  d : En (l 3) (h 3) (‖x - st 3‖ ^ 2)
  --> f : En (l 4) (h 4) (‖x - st 4‖ ^ 2)
  rw [ns] at a b c d f
  --> a : En (l 0) (h 0) ((x.ofLp 0 - (st 0).ofLp 0) ^ 2 + (x.ofLp 1 - (st 0).ofLp 1) ^ 2 + (x.ofLp 2 - (st 0).ofLp 2) ^ 2)
  --> b : En (l 1) (h 1) ((x.ofLp 0 - (st 1).ofLp 0) ^ 2 + (x.ofLp 1 - (st 1).ofLp 1) ^ 2 + (x.ofLp 2 - (st 1).ofLp 2) ^ 2)
  --> c : En (l 2) (h 2) ((x.ofLp 0 - (st 2).ofLp 0) ^ 2 + (x.ofLp 1 - (st 2).ofLp 1) ^ 2 + (x.ofLp 2 - (st 2).ofLp 2) ^ 2)
  --> d : En (l 3) (h 3) ((x.ofLp 0 - (st 3).ofLp 0) ^ 2 + (x.ofLp 1 - (st 3).ofLp 1) ^ 2 + (x.ofLp 2 - (st 3).ofLp 2) ^ 2)
  --> f : En (l 4) (h 4) ((x.ofLp 0 - (st 4).ofLp 0) ^ 2 + (x.ofLp 1 - (st 4).ofLp 1) ^ 2 + (x.ofLp 2 - (st 4).ofLp 2) ^ 2)
  simp [En,st,XX] at a b c d f
  --> a : l 0 ≤ x.ofLp 0 ^ 2 + x.ofLp 1 ^ 2 + (x.ofLp 2 - 0.542) ^ 2 ∧ x.ofLp 0 ^ 2 + x.ofLp 1 ^ 2 + (x.ofLp 2 - 0.542) ^ 2 ≤ h 0
  --> b : l 1 ≤ x.ofLp 0 ^ 2 + (x.ofLp 1 - 4.444) ^ 2 + (x.ofLp 2 + 0.899) ^ 2 ∧ x.ofLp 0 ^ 2 + (x.ofLp 1 - 4.444) ^ 2 + (x.ofLp 2 + 0.899) ^ 2 ≤ h 1
  --> c : l 2 ≤ x.ofLp 0 ^ 2 + (x.ofLp 1 + 4.444) ^ 2 + (x.ofLp 2 + 0.899) ^ 2 ∧ x.ofLp 0 ^ 2 + (x.ofLp 1 + 4.444) ^ 2 + (x.ofLp 2 + 0.899) ^ 2 ≤ h 2
  --> d : l 3 ≤ x.ofLp 0 ^ 2 + (x.ofLp 1 + 2.363) ^ 2 + (x.ofLp 2 - 1.612) ^ 2 ∧ x.ofLp 0 ^ 2 + (x.ofLp 1 + 2.363) ^ 2 + (x.ofLp 2 - 1.612) ^ 2 ≤ h 3
  --> f : l 4 ≤ x.ofLp 0 ^ 2 + (x.ofLp 1 - 2.363) ^ 2 + (x.ofLp 2 - 1.612) ^ 2 ∧ x.ofLp 0 ^ 2 + (x.ofLp 1 - 2.363) ^ 2 + (x.ofLp 2 - 1.612) ^ 2 ≤ h 4
  cases a;cases b;cases c;cases d;cases f
  --> left✝⁴ : l 0 ≤ x.ofLp 0 ^ 2 + x.ofLp 1 ^ 2 + (x.ofLp 2 - 0.542) ^ 2
  --> right✝⁴ : x.ofLp 0 ^ 2 + x.ofLp 1 ^ 2 + (x.ofLp 2 - 0.542) ^ 2 ≤ h 0
  --> left✝³ : l 1 ≤ x.ofLp 0 ^ 2 + (x.ofLp 1 - 4.444) ^ 2 + (x.ofLp 2 + 0.899) ^ 2
  --> right✝³ : x.ofLp 0 ^ 2 + (x.ofLp 1 - 4.444) ^ 2 + (x.ofLp 2 + 0.899) ^ 2 ≤ h 1
  --> left✝² : l 2 ≤ x.ofLp 0 ^ 2 + (x.ofLp 1 + 4.444) ^ 2 + (x.ofLp 2 + 0.899) ^ 2
  --> right✝² : x.ofLp 0 ^ 2 + (x.ofLp 1 + 4.444) ^ 2 + (x.ofLp 2 + 0.899) ^ 2 ≤ h 2
  --> left✝¹ : l 3 ≤ x.ofLp 0 ^ 2 + (x.ofLp 1 + 2.363) ^ 2 + (x.ofLp 2 - 1.612) ^ 2
  --> right✝¹ : x.ofLp 0 ^ 2 + (x.ofLp 1 + 2.363) ^ 2 + (x.ofLp 2 - 1.612) ^ 2 ≤ h 3
  --> left✝ : l 4 ≤ x.ofLp 0 ^ 2 + (x.ofLp 1 - 2.363) ^ 2 + (x.ofLp 2 - 1.612) ^ 2
  --> right✝ : x.ofLp 0 ^ 2 + (x.ofLp 1 - 2.363) ^ 2 + (x.ofLp 2 - 1.612) ^ 2 ≤ h 4
  apply if_neg
  simp only [not_or,not_lt]
  and_intros <;> norm_num1 <;> linarith
lemma nb (n:Near R) (x:Space) {k0 k1 k2 k3 k4} (c:∀ a<5,Cov ‖x-R a‖ (sel a k0 k1 k2 k3 k4)) : bad k0 k1 k2 k3 k4=0 := by
  rw [bad,if_neg]
  --> ⊢ (if Th 0 5 k0 < 49 ∧ Th 1 5 k1 < 49 ∧ Th 2 5 k2 < 49 ∧ Th 3 5 k3 < 49 ∧ Th 4 5 k4 < 49 then quadbad (max (Tl 0 5 k0 - 0.15) 0 ^ 2) ((Th 0 5 k0 + 0.15) ^ 2) (max (Tl 1 5 k1 - 0.15) 0 ^ 2) ((Th 1 5 k1 + 0.15) ^ 2) (max (Tl 2 5 k2 - 0.15) 0 ^ 2) ((Th 2 5 k2 + 0.15) ^ 2) (max (Tl 3 5 k3 - 0.15) 0 ^ 2) ((Th 3 5 k3 + 0.15) ^ 2) (max (Tl 4 5 k4 - 0.15) 0 ^ 2) ((Th 4 5 k4 + 0.15) ^ 2) else 0) = 0
  · split_ifs with g
    swap;/-> g : ¬(Th 0 5 k0 < 49 ∧ Th 1 5 k1 < 49 ∧ Th 2 5 k2 < 49 ∧ Th 3 5 k3 < 49 ∧ Th 4 5 k4 < 49)  ⊢ 0 = 0 -/ rfl
    --> g : Th 0 5 k0 < 49 ∧ Th 1 5 k1 < 49 ∧ Th 2 5 k2 < 49 ∧ Th 3 5 k3 < 49 ∧ Th 4 5 k4 < 49
    --> ⊢ quadbad (max (Tl 0 5 k0 - 0.15) 0 ^ 2) ((Th 0 5 k0 + 0.15) ^ 2) (max (Tl 1 5 k1 - 0.15) 0 ^ 2) ((Th 1 5 k1 + 0.15) ^ 2) (max (Tl 2 5 k2 - 0.15) 0 ^ 2) ((Th 2 5 k2 + 0.15) ^ 2) (max (Tl 3 5 k3 - 0.15) 0 ^ 2) ((Th 3 5 k3 + 0.15) ^ 2) (max (Tl 4 5 k4 - 0.15) 0 ^ 2) ((Th 4 5 k4 + 0.15) ^ 2) = 0
    refine qb x (fun a=>max (Tl a 5 (sel a k0 k1 k2 k3 k4)-0.15) 0^2) (fun a=>(Th a 5 (sel a k0 k1 k2 k3 k4)+0.15)^2) fun a l=>?_
    --> a : ℕ;  l : a < 5
    --> ⊢ En (max (Tl a 5 (sel a k0 k1 k2 k3 k4) - 0.15) 0 ^ 2) ((Th a 5 (sel a k0 k1 k2 k3 k4) + 0.15) ^ 2) (‖x - st a‖ ^ 2)
    have G:Th a 5 (sel a k0 k1 k2 k3 k4)<49 := by interval_cases a <;> simp [sel,g]
    obtain ⟨u,v⟩:=(c a l).r a
    --> u : Tl a 5 (sel a k0 k1 k2 k3 k4) ≤ min ‖x - R a‖ 50
    --> v : min ‖x - R a‖ 50 ≤ Th a 5 (sel a k0 k1 k2 k3 k4)
    obtain ⟨_,_,_⟩:=t3 x (R a) (st a)
    --> left✝¹ : ‖R a - st a‖ ≤ ‖x - R a‖ + ‖x - st a‖;  left✝ : ‖x - R a‖ ≤ ‖x - st a‖ + ‖R a - st a‖
    --> right✝ : ‖x - st a‖ ≤ ‖x - R a‖ + ‖R a - st a‖
    have:=n a l
    --> this : ‖R a - st a‖ ≤ 0.15
    rcases min_cases ‖x-R a‖ 50 with ⟨_,_⟩|⟨_,_⟩
    --> left✝ : min ‖x - R a‖ 50 = ‖x - R a‖;  right✝ : ‖x - R a‖ ≤ 50
    · exact ⟨pow_le_pow_left₀ (le_max_right _ _) (max_le (by linarith) (norm_nonneg _)) 2,pow_le_pow_left₀ (norm_nonneg _) (by linarith) 2⟩
    --> left✝ : min ‖x - R a‖ 50 = 50;  right✝ : 50 < ‖x - R a‖
    · linarith
  --> ⊢ ¬∑ a ∈ range 5, ∑ b ∈ range a, tb a b (sel a k0 k1 k2 k3 k4) (sel b k0 k1 k2 k3 k4) ≠ 0
  · refine not_not.2 (sum_eq_zero fun a l=>sum_eq_zero fun b m=>if_neg ?_)
    --> a : ℕ;  l : a ∈ range 5;  b : ℕ;  m : b ∈ range a
    --> ⊢ ¬(Th a 5 (sel a k0 k1 k2 k3 k4) + Th b 5 (sel b k0 k1 k2 k3 k4) + 0.3 < DD a b ∨ DD a b + 0.3 + Th a 5 (sel a k0 k1 k2 k3 k4) < Tl b 5 (sel b k0 k1 k2 k3 k4) ∨ DD a b + 0.3 + Th b 5 (sel b k0 k1 k2 k3 k4) < Tl a 5 (sel a k0 k1 k2 k3 k4))
    rw [mem_range] at l m
    --> l : a < 5;  m : b < a
    obtain ⟨_,_⟩:=(c a l).r a
    --> left✝ : Tl a 5 (sel a k0 k1 k2 k3 k4) ≤ min ‖x - R a‖ 50
    --> right✝ : min ‖x - R a‖ 50 ≤ Th a 5 (sel a k0 k1 k2 k3 k4)
    obtain ⟨_,_⟩:=(c b (m.trans l)).r b
    --> left✝ : Tl b 5 (sel b k0 k1 k2 k3 k4) ≤ min ‖x - R b‖ 50
    --> right✝ : min ‖x - R b‖ 50 ≤ Th b 5 (sel b k0 k1 k2 k3 k4)
    obtain ⟨_,_⟩:=n.d l (m.trans l)
    --> left✝ : DD a b - 0.3 ≤ ‖R a - R b‖;  right✝ : ‖R a - R b‖ ≤ DD a b + 0.3
    obtain ⟨_,_,_⟩:=t3 x (R a) (R b)
    --> left✝¹ : ‖R a - R b‖ ≤ ‖x - R a‖ + ‖x - R b‖;  left✝ : ‖x - R a‖ ≤ ‖x - R b‖ + ‖R a - R b‖
    --> right✝ : ‖x - R b‖ ≤ ‖x - R a‖ + ‖R a - R b‖
    have S (a) (l:a<5):‖st a‖ ≤ 10 := by
      refine le_of_sq_le_sq ?_ (by norm_num)
      --> ⊢ ‖st a‖ ^ 2 ≤ 10 ^ 2
      rw [←sub_zero (st a),ns];/-> ⊢ ((st a).ofLp 0 - WithLp.ofLp 0 0) ^ 2 + ((st a).ofLp 1 - WithLp.ofLp 0 1) ^ 2 + ((st a).ofLp 2 - WithLp.ofLp 0 2) ^ 2 ≤ 10 ^ 2 -/ interval_cases a <;> simp [st,XX] <;> norm_num
    have:DD a b ≤ 20 := by rw [dd];/-> ⊢ ‖st a - st b‖ ≤ 20 -/ linarith [S a l,S b (m.trans l),norm_sub_le (st a) (st b)]
    rcases min_cases ‖x-R a‖ 50 with ⟨_,_⟩|⟨_,_⟩ <;> rcases min_cases ‖x-R b‖ 50 with ⟨_,_⟩|⟨_,_⟩ <;> rintro (_|_|_) <;> linarith [norm_nonneg (x-R a),norm_nonneg (x-R b)]
lemma oks (n:Near R) (x:Space) (f) : ∀ c k0 k1 k2 k3 k4,(∀ a<5,Cov ‖x-R a‖ (sel a k0 k1 k2 k3 k4))→(∀ j<2^c,ok f c j k0 k1 k2 k3 k4≠0)→Goal fun a=>‖x-R a‖ := by
  induction f with
  --> ⊢ ∀ (c k0 k1 k2 k3 k4 : ℕ), … → (∀ j < 2 ^ c, ok 0 c j k0 k1 k2 k3 k4 ≠ 0) → Goal fun a => ‖x - R a‖
  | zero => intro c _ _ _ _ _ _ h;/-> c : ℕ;  a✝ : ∀ a < 5, Cov ‖x - R a‖ (sel a k0✝ k1✝ k2✝ k3✝ k4✝);  h : ∀ j < 2 ^ c, ok 0 c j k0✝ k1✝ k2✝ k3✝ k4✝ ≠ 0 -/ exact (h 0 (by positivity) (by rw [ok];simp)).elim
  | succ f ih =>
    --> ih : ∀ (c k0 k1 k2 k3 k4 : ℕ), (∀ a < 5, Cov ‖x - R a‖ (sel a k0 k1 k2 k3 k4)) → (∀ j < 2 ^ c, ok f c j k0 k1 k2 k3 k4 ≠ 0) → Goal fun a => ‖x - R a‖
    --> ⊢ ∀ (c k0 k1 k2 k3 k4 : ℕ), … → (∀ j < 2 ^ c, ok (f + 1) c j k0 k1 k2 k3 k4 ≠ 0) → Goal fun a => ‖x - R a‖
    intro c k0 k1 k2 k3 k4 C h
    --> c k0 k1 k2 k3 k4 : ℕ;  C : ∀ a < 5, Cov ‖x - R a‖ (sel a k0 k1 k2 k3 k4)
    --> h : ∀ j < 2 ^ c, ok (f + 1) c j k0 k1 k2 k3 k4 ≠ 0
    by_cases z:tst k0 k1 k2 k3 k4=0
    --> z : tst k0 k1 k2 k3 k4 = 0
    · exact tste ((C 0 (by omega)).enc 0) ((C 1 (by omega)).enc 1) ((C 2 (by omega)).enc 2) ((C 3 (by omega)).enc 3) ((C 4 (by omega)).enc 4) z
    --> z : ¬tst k0 k1 k2 k3 k4 = 0
    conv at h => intro j l;rw [ok]
    simp only [nb n x C,ne_eq,not_true_eq_false,if_false,z,Nat.add_one_ne_zero,Nat.add_sub_cancel] at h
    generalize tst k0 k1 k2 k3 k4=t at h
    --> t : ℕ
    --> h : ∀ j < 2 ^ c, ¬(if 0 < c ∧ f + 1 < 82 then ok f (c - 1) (j / 2) (ch 0 t k0 (j % 2)) (ch 1 t k1 (j % 2)) (ch 2 t k2 (j % 2)) (ch 3 t k3 (j % 2)) (ch 4 t k4 (j % 2)) else if ok f c j (ch 0 t k0 0) (ch 1 t k1 0) (ch 2 t k2 0) (ch 3 t k3 0) (ch 4 t k4 0) = 0 then 0 else ok f c j (ch 0 t k0 1) (ch 1 t k1 1) (ch 2 t k2 1) (ch 3 t k3 1) (ch 4 t k4 1)) = 0
    obtain ⟨s,l,D⟩:=child C t
    --> s : ℕ;  l : s < 2;  D : ∀ a < 5, Cov ‖x - R a‖ (ch a t (sel a k0 k1 k2 k3 k4) s)
    have I:=fun c=>ih c (ch 0 t k0 s) (ch 1 t k1 s) (ch 2 t k2 s) (ch 3 t k3 s) (ch 4 t k4 s) (fun a l=>by have:=D a l;interval_cases a <;> exact this)
    --> I : ∀ (c : ℕ), (∀ j < 2 ^ c, ok f c j (ch 0 t k0 s) (ch 1 t k1 s) (ch 2 t k2 s) (ch 3 t k3 s) (ch 4 t k4 s) ≠ 0) → Goal fun a => ‖x - R a‖
    by_cases g:0<c ∧ f+1<82
    --> g : 0 < c ∧ f + 1 < 82
    · refine I (c-1) fun j m=>?_
      --> j : ℕ;  m : j < 2 ^ (c - 1)
      --> ⊢ ok f (c - 1) j (ch 0 t k0 s) (ch 1 t k1 s) (ch 2 t k2 s) (ch 3 t k3 s) (ch 4 t k4 s) ≠ 0
      have e:2^c=2^(c-1)*2 := by rw [←pow_succ];congr 1;/-> ⊢ c = c - 1 + 1 -/ omega
      have:=h (2*j+s) (by omega)
      --> this : ¬(if 0 < c ∧ f + 1 < 82 then ok f (c - 1) ((2 * j + s) / 2) (ch 0 t k0 ((2 * j + s) % 2)) (ch 1 t k1 ((2 * j + s) % 2)) (ch 2 t k2 ((2 * j + s) % 2)) (ch 3 t k3 ((2 * j + s) % 2)) (ch 4 t k4 ((2 * j + s) % 2)) else if ok f c (2 * j + s) (ch 0 t k0 0) (ch 1 t k1 0) (ch 2 t k2 0) (ch 3 t k3 0) (ch 4 t k4 0) = 0 then 0 else ok f c (2 * j + s) (ch 0 t k0 1) (ch 1 t k1 1) (ch 2 t k2 1) (ch 3 t k3 1) (ch 4 t k4 1)) = 0
      rwa [if_pos g,show (2*j+s)/2=j by omega,show (2*j+s)%2=s by omega] at this
    --> g : ¬(0 < c ∧ f + 1 < 82)
    · refine I c fun j m e=>h j m ?_
      --> j : ℕ;  m : j < 2 ^ c
      --> e : ok f c j (ch 0 t k0 s) (ch 1 t k1 s) (ch 2 t k2 s) (ch 3 t k3 s) (ch 4 t k4 s) = 0
      --> ⊢ (if 0 < c ∧ f + 1 < 82 then ok f (c - 1) (j / 2) (ch 0 t k0 (j % 2)) (ch 1 t k1 (j % 2)) (ch 2 t k2 (j % 2)) (ch 3 t k3 (j % 2)) (ch 4 t k4 (j % 2)) else if ok f c j (ch 0 t k0 0) (ch 1 t k1 0) (ch 2 t k2 0) (ch 3 t k3 0) (ch 4 t k4 0) = 0 then 0 else ok f c j (ch 0 t k0 1) (ch 1 t k1 1) (ch 2 t k2 1) (ch 3 t k3 1) (ch 4 t k4 1)) = 0
      rw [if_neg g];/-> ⊢ (if … then 0 else …) = 0 -/ interval_cases s <;> simp [e]
lemma goal (h:Nu.Facts) (n:Near R) (x:Space) : Goal fun a=>‖x-R a‖ :=
  oks n x 100 5 _ _ _ _ _ (fun a _=>by simp only [sel,ite_self];exact root h (norm_nonneg _)) fun j l=>f_ok h j mr
lemma oth (h:Nu.Facts) (n:Near R) (x:Space) {a i} (l:a<3) (m:i<NQ) (e:‖x-R a‖ ≤ gr (i+1)) :
    En (Ol a (i/1024)) (Oh a (i/1024)) (∑ b∈range 5,if b=a then 0 else Vx b ‖x-R b‖) := En.sm fun b k=>by
  --> ⊢ En (if b = a then 0 else ol a (i / 1024) b) (if b = a then 0 else oh a (i / 1024) b) (if b = a then 0 else Vx b ‖x - R b‖)
  split_ifs with z
  --> z : b = a  ⊢ En 0 0 0
  · exact En.c 0
  --> z : ¬b = a  ⊢ En (ol a (i / 1024) b) (oh a (i / 1024) b) (Vx b ‖x - R b‖)
  obtain ⟨j,_,B⟩:=eb h (norm_nonneg (x-R b))
  --> j : ℕ;  left✝ : j < NN;  B : Bin j ‖x - R b‖
  obtain ⟨_,_⟩:=n.d (a:=a) (by omega) k
  --> left✝ : DD a b - 0.3 ≤ ‖R a - R b‖;  right✝ : ‖R a - R b‖ ≤ DD a b + 0.3
  obtain ⟨_,_,_⟩:=t3 x (R a) (R b)
  --> left✝¹ : ‖R a - R b‖ ≤ ‖x - R a‖ + ‖x - R b‖;  left✝ : ‖x - R a‖ ≤ ‖x - R b‖ + ‖R a - R b‖
  --> right✝ : ‖x - R b‖ ≤ ‖x - R a‖ + ‖R a - R b‖
  have:=f_sh h i mr
  --> this : gr (i + 1) ≤ gr (1024 * (i / 1024 + 1))
  rcases f_o h (i/1024) mr a mr b mr j mr with o|o|o|o
  --> o : b = a
  · contradiction
  --> o : Rh b j < DD a b - 0.3 - gr (1024 * (i / 1024 + 1))
  · rcases min_le_iff.1 (Re b B).2 with _|_ <;> linarith [f_d h a mr b mr,norm_nonneg (x-R a)]
  --> o : DD a b + 0.3 + gr (1024 * (i / 1024 + 1)) < gr j
  · linarith [B.2.1]
  --> o : ol a (i / 1024) b ≤ Vl b j ∧ Vh b j ≤ oh a (i / 1024) b
  · exact ⟨o.1.trans (Ve b B).1,(Ve b B).2.trans o.2⟩
end W
end
end

-- Module On
section
noncomputable section
namespace W
open QM Finset Real Numerics
lemma gd (c k s) : HasDerivAt (Gx c k) (Gx c (k+1) s) s := by
  unfold Gx;refine HasDerivAt.fun_sum fun j _=>?_
  --> j : ℕ;  x✝ : j ∈ range 50
  --> ⊢ HasDerivAt (fun s => cb c k j * rexp (-bb j * s)) (cb c (k + 1) j * rexp (-bb j * s)) s
  exact (((hasDerivAt_id' s).const_mul (-bb j)).exp.const_mul (cb c k j)).congr_deriv (by unfold cb;/-> ⊢ cf c j * (-bb j) ^ k * (rexp (-bb j * s) * (-bb j * 1)) = cf c j * (-bb j) ^ (k + 1) * rexp (-bb j * s) -/ ring)
lemma gs (a k) (c:Space) : ContDiff ℝ (⊤:ℕ∞) fun x:Space=>Gx a k (‖x-c‖^2) :=
  (show ContDiff ℝ (⊤:ℕ∞) (Gx a k) by unfold Gx;fun_prop).comp ((contDiff_id.sub contDiff_const).norm_sq ℝ)
@[fun_prop] lemma gt (a k) (c:Space) : Trial fun x:Space=>Gx a k (‖x-c‖^2) := by
  unfold Gx;/-> ⊢ Trial fun x => ∑ j ∈ range 50, cb a k j * rexp (-bb j * ‖x - c‖ ^ 2) -/ fun_prop (disch:=exact bp _)
@[fun_prop] lemma scc (v) : Continuous (scn v) := by rw [funext (scq v)];/-> ⊢ Continuous (softCoulomb (1 / √v)) -/ fun_prop
@[fun_prop] lemma vs (a) (c:Space) : Slow fun x:Space=>Vx a ‖x-c‖ := by
  simp only [Vx,Cx,scq];/-> ⊢ Slow fun x => (∑ x_1 ∈ range 2, qq a x_1 * softCoulomb (1 / √(ww + vv a x_1)) ‖x - c‖ - ZZ a * ic ‖x - c‖) * (1 / 0.999976) -/ exact (Slow.sub (by fun_prop) (Slow.mul (by fun_prop) (ic_s c))).mul (by fun_prop)
variable (R:ℕ→Space)
def VV (x:Space) := (∑ a∈range 5,Vx a ‖x-R a‖)-mu
@[fun_prop] lemma VVs : Slow (VV R) := by unfold VV;/-> ⊢ Slow fun x => ∑ a ∈ range 5, Vx a ‖x - R a‖ - mu -/ fun_prop
lemma good3 (p:∀ a<3,0<YY a) (h:∀ x:Space,Goal fun a=>‖x-R a‖) : Good 3 (VV R) := by
  have s (a):ContDiff ℝ (⊤:ℕ∞) fun x:Space=>Gx a 0 (‖x-R a‖^2)+0.0002 := (gs a 0 _).add contDiff_const
  have P (x:Space):0<∑ a∈range 5,(Gx a 0 (‖x-R a‖^2)+0.0002) := by
    have:=(h x).1
    --> this : 0 < Px 0 ((fun a => ‖x - R a‖) 0) + Px 1 ((fun a => ‖x - R a‖) 1) + Px 2 ((fun a => ‖x - R a‖) 2) + Px 3 ((fun a => ‖x - R a‖) 3) + Px 4 ((fun a => ‖x - R a‖) 4) + 1e-3
    simp only [Px,sum_range_succ,sum_range_zero] at this ⊢;/-> this : 0 < Gx 0 0 (‖x - R 0‖ ^ 2) + Gx 1 0 (‖x - R 1‖ ^ 2) + Gx 2 0 (‖x - R 2‖ ^ 2) + Gx 3 0 (‖x - R 3‖ ^ 2) + Gx 4 0 (‖x - R 4‖ ^ 2) + 1e-3  ⊢ 0 < 0 + (Gx 0 0 (‖x - R 0‖ ^ 2) + 2e-4) + (Gx 1 0 (‖x - R 1‖ ^ 2) + 2e-4) + (Gx 2 0 (‖x - R 2‖ ^ 2) + 2e-4) + (Gx 3 0 (‖x - R 3‖ ^ 2) + 2e-4) + (Gx 4 0 (‖x - R 4‖ ^ 2) + 2e-4) -/ linarith
  refine ((((good0 (ContDiff.sum fun a _=>s a) fun x=>(P x).ne').step (gs 7 0 (R 2)) (R 2) (p 2 (by omega))).step (gs 6 0 (R 1)) (R 1) (p 1 (by omega))).step (gs 5 0 (R 0)) (R 0) (p 0 (by omega))).mono (by unfold VV Vx Cx;fun_prop) fun x=>?_
  --> x : Space  ⊢ (long)
  have E (a) : sin (Gx (a+5) 0 (‖x-R a‖^2))^2*(YY a*ic ‖x-R a‖-YY a^2/8)-gradSq (fun x=>Gx (a+5) 0 (‖x-R a‖^2)) x/2=Ex a ‖x-R a‖ := by
    rw [rgrad (gd _ _),Ex,Xx];/-> ⊢ … - 4 * ‖x - R a‖ ^ 2 * Gx (a + 5) (0 + 1) (‖x - R a‖ ^ 2) ^ 2 / 2 = sin (Gx (a + 5) 0 (‖x - R a‖ ^ 2)) * sin (Gx (a + 5) 0 (‖x - R a‖ ^ 2)) * (YY a * ic ‖x - R a‖ - YY a * YY a / 8) - 2 * (‖x - R a‖ ^ 2 * Gx (a + 5) 1 (‖x - R a‖ ^ 2)) * Gx (a + 5) 1 (‖x - R a‖ ^ 2) -/ ring
  have X (a r):sin (Gx (a+5) 0 (r^2))^2=Xx a r := sq _
  have L (a):lap (fun x=>Gx a 0 (‖x-R a‖^2)+0.0002) x=Lx a ‖x-R a‖*2 := by
    rw [rlap (fun s=>(gd a 0 s).add_const _) (gd _ _),Lx];/-> ⊢ 6 * Gx a (0 + 1) (‖x - R a‖ ^ 2) + 4 * ‖x - R a‖ ^ 2 * Gx a (0 + 1 + 1) (‖x - R a‖ ^ 2) = (3 * Gx a 1 (‖x - R a‖ ^ 2) + 2 * (‖x - R a‖ ^ 2 * Gx a 2 (‖x - R a‖ ^ 2))) * 2 -/ ring
  rw [E 0,E 1,E 2,X 0,X 1,X 2,lsum s]
  --> ⊢ (1 - Xx 0 ‖x - R 0‖) * ((1 - Xx 1 ‖x - R 1‖) * ((1 - Xx 2 ‖x - R 2‖) * (((∑ a ∈ range 5, lap (fun x => Gx a 0 (‖x - R a‖ ^ 2) + 2e-4) x) / ∑ i ∈ range 5, (Gx i 0 (‖x - R i‖ ^ 2) + 2e-4)) / 2) - Ex 2 ‖x - R 2‖) - Ex 1 ‖x - R 1‖) - Ex 0 ‖x - R 0‖ ≤ VV R x
  simp only [L,←sum_mul]
  --> ⊢ (1 - Xx 0 ‖x - R 0‖) * ((1 - Xx 1 ‖x - R 1‖) * ((1 - Xx 2 ‖x - R 2‖) * (((∑ i ∈ range 5, Lx i ‖x - R i‖) * 2 / …) / 2) - Ex 2 ‖x - R 2‖) - Ex 1 ‖x - R 1‖) - Ex 0 ‖x - R 0‖ ≤ VV R x
  rw [div_right_comm,mul_div_cancel_right₀ _ two_ne_zero]
  --> ⊢ (1 - Xx 0 ‖x - R 0‖) * ((1 - Xx 1 ‖x - R 1‖) * ((1 - Xx 2 ‖x - R 2‖) * ((∑ i ∈ range 5, Lx i ‖x - R i‖) / …) - Ex 2 ‖x - R 2‖) - Ex 1 ‖x - R 1‖) - Ex 0 ‖x - R 0‖ ≤ VV R x
  have e:=div_mul_cancel₀ (∑ a∈range 5,Lx a ‖x-R a‖) (P x).ne'
  --> e : ((∑ a ∈ range 5, Lx a ‖x - R a‖) / ∑ a ∈ range 5, (Gx a 0 (‖x - R a‖ ^ 2) + 2e-4)) * ∑ a ∈ range 5, (Gx a 0 (‖x - R a‖ ^ 2) + 2e-4) = ∑ a ∈ range 5, Lx a ‖x - R a‖
  generalize (∑ a∈range 5,Lx a ‖x-R a‖)/_=z at e ⊢
  --> z : ℝ;  e : z * ∑ a ∈ range 5, (Gx a 0 (‖x - R a‖ ^ 2) + 2e-4) = ∑ a ∈ range 5, Lx a ‖x - R a‖
  --> ⊢ (1 - Xx 0 ‖x - R 0‖) * ((1 - Xx 1 ‖x - R 1‖) * ((1 - Xx 2 ‖x - R 2‖) * z - Ex 2 ‖x - R 2‖) - Ex 1 ‖x - R 1‖) - Ex 0 ‖x - R 0‖ ≤ VV R x
  refine le_of_mul_le_mul_right ?_ (P x)
  --> ⊢ (… - Ex 0 ‖x - R 0‖) * ∑ a ∈ range 5, (Gx a 0 (‖x - R a‖ ^ 2) + 2e-4) ≤ VV R x * ∑ a ∈ range 5, (Gx a 0 (‖x - R a‖ ^ 2) + 2e-4)
  have g:=(h x).2.le
  simp only [Ax,Px,onn,VV,sum_range_succ,sum_range_zero,Nat.reduceLT,reduceIte,Nat.cast_one,Nat.cast_zero] at g e ⊢
  --> e : z * (0 + (Gx 0 0 (‖x - R 0‖ ^ 2) + 2e-4) + (Gx 1 0 (‖x - R 1‖ ^ 2) + 2e-4) + (Gx 2 0 (‖x - R 2‖ ^ 2) + 2e-4) + (Gx 3 0 (‖x - R 3‖ ^ 2) + 2e-4) + (Gx 4 0 (‖x - R 4‖ ^ 2) + 2e-4)) = 0 + Lx 0 ‖x - R 0‖ + Lx 1 ‖x - R 1‖ + Lx 2 ‖x - R 2‖ + Lx 3 ‖x - R 3‖ + Lx 4 ‖x - R 4‖
  --> ⊢ (long)
  linear_combination g+(1-Xx 0 ‖x-R 0‖)*(1-Xx 1 ‖x-R 1‖)*(1-Xx 2 ‖x-R 2‖)*e
lemma md (n:ℕ) (x:ℝ) : HasDerivAt (fun x:ℝ=>max 0 x^(n+2)) ((n+2)*max 0 x^(n+1)) x := …  -- left out, as it's much like another proof
def mm (a:ℕ) (s:ℝ) := max 0 (1-kk a*s)
lemma mmd (a) (n:ℕ) (s) : HasDerivAt (fun s=>mm a s^(n+2)) ((n+2)*mm a s^(n+1)* -(kk a*1)) s := (md n _).comp s (((hasDerivAt_id' s).const_mul (kk a)).const_sub 1)
@[fun_prop] lemma ut (a) (c:Space) : Trial fun x:Space=>Ux a ‖x-c‖ := by unfold Ux;/-> ⊢ Trial fun x => max 0 (1 - kk a * (‖x - c‖ * ‖x - c‖)) * max 0 (1 - kk a * (‖x - c‖ * ‖x - c‖)) * max 0 (1 - kk a * (‖x - c‖ * ‖x - c‖)) * Gx (a + 10) 0 (‖x - c‖ ^ 2) -/ fun_prop
@[fun_prop] lemma kt (a) (c:Space) : Trial fun x:Space=>Kx a ‖x-c‖ := by unfold Kx;fun_prop
lemma ugr (a) {f} (hf:Trial f) : form₁ (VV R) (fun x=>Ux a ‖x-R a‖) f=∫ x,(VV R x*Ux a ‖x-R a‖-Kx a ‖x-R a‖)*f x := by
  have e:(fun x:Space=>Ux a ‖x-R a‖)=fun x=>mm a (‖x-R a‖^2)^3*Gx (a+10) 0 (‖x-R a‖^2) := by
    ext x;simp only [Ux,mm,←sq];/-> x : Space  ⊢ max 0 (1 - kk a * ‖x - R a‖ ^ 2) ^ 2 * max 0 (1 - kk a * ‖x - R a‖ ^ 2) * Gx (a + 10) 0 (‖x - R a‖ ^ 2) = max 0 (1 - kk a * ‖x - R a‖ ^ 2) ^ 3 * Gx (a + 10) 0 (‖x - R a‖ ^ 2) -/ ring
  have d (s):HasDerivAt (fun s=>mm a s^3*Gx (a+10) 0 s) (mm a s^3*Gx (a+10) 1 s-3*kk a*(mm a s^2*Gx (a+10) 0 s)) s :=
    ((mmd a 1 s).fun_mul (gd _ 0 s)).congr_deriv (by push_cast;/-> s : ℝ  ⊢ (1 + 2) * mm a s ^ 2 * -(kk a * 1) * Gx (a + 10) 0 s + mm a s ^ 3 * Gx (a + 10) 1 s = mm a s ^ 3 * Gx (a + 10) 1 s - 3 * kk a * (mm a s ^ 2 * Gx (a + 10) 0 s) -/ ring)
  have d2 (s):=((mmd a 1 s).fun_mul (gd (a+10) 1 s)).fun_sub (((mmd a 0 s).fun_mul (gd (a+10) 0 s)).const_mul (3*kk a))
  --> d2 : ∀ (s : ℝ), HasDerivAt (fun i => mm a i ^ (1 + 2) * Gx (a + 10) 1 i - 3 * kk a * (mm a i ^ (0 + 2) * Gx (a + 10) 0 i)) ((↑1 + 2) * mm a s ^ (1 + 1) * -(kk a * 1) * Gx (a + 10) 1 s + mm a s ^ (1 + 2) * Gx (a + 10) (1 + 1) s - 3 * kk a * ((↑0 + 2) * mm a s ^ (0 + 1) * -(kk a * 1) * Gx (a + 10) 0 s + mm a s ^ (0 + 2) * Gx (a + 10) (0 + 1) s)) s
  rw [green (by fun_prop) (ut _ _) hf fun k=>by rw [e,rpd d];/-> k : Fin 3  ⊢ Tempered fun x => (mm a (‖x - R a‖ ^ 2) ^ 3 * Gx (a + 10) 1 (‖x - R a‖ ^ 2) - 3 * kk a * (mm a (‖x - R a‖ ^ 2) ^ 2 * Gx (a + 10) 0 (‖x - R a‖ ^ 2))) * (2 * (x.ofLp k - (R a).ofLp k)) -/ exact Tempered.mul (Trial.tempered (by unfold mm;fun_prop)) (by fun_prop)]
  --> ⊢ ∫ (x : Space), (-lap (fun x => Ux a ‖x - R a‖) x / 2 + VV R x * Ux a ‖x - R a‖) * f x = …
  congr 1;ext x
  --> x : Space
  --> ⊢ (-lap (fun x => Ux a ‖x - R a‖) x / 2 + VV R x * Ux a ‖x - R a‖) * f x = (VV R x * Ux a ‖x - R a‖ - Kx a ‖x - R a‖) * f x
  rw [e,rlap d d2];simp only [Kx,mm,←sq];push_cast;ring
lemma uz (a) {r} (h:RR a ≤ r) : Ux a r=0 ∧ Kx a r=0 := by
  have p:0<RR a := by unfold RR;/-> ⊢ 0 < if a = 0 then 1.85 else 2.52 -/ split_ifs <;> norm_num
  have:max 0 (1-kk a*(r*r))=0 := max_eq_left (by
    --> ⊢ 1 - kk a * (r * r) ≤ 0
    rw [kk,sub_nonpos,one_div_mul_eq_div,one_le_div (by positivity)];/-> ⊢ RR a ^ 2 ≤ r * r -/ nlinarith)
  simp [Ux,Kx,this]
lemma rr (a) : 1.5 ≤ RR a ∧ RR a ≤ 3 := by unfold RR;/-> ⊢ (1.5 ≤ if a = 0 then 1.85 else 2.52) ∧ (if a = 0 then 1.85 else 2.52) ≤ 3 -/ split_ifs <;> norm_num
lemma fz (a) {r} (h:1.5 ≤ r) : Fx a r=0 := by rw [Fx,max_eq_left (by linarith)];/-> ⊢ nf a * min 1 0 * rexp (-al a * (r * r)) = 0 -/ simp
@[fun_prop] lemma ft (a) (c:Space) (p:0<al a) : Trial fun x:Space=>Fx a ‖x-c‖ := by
  simp only [Fx,←sq];/-> ⊢ Trial fun x => nf a * min 1 (max 0 (100 * (1.5 - ‖x - c‖))) * rexp (-al a * ‖x - c‖ ^ 2) -/ fun_prop (disch:=assumption)
def HH (r:ℝ) := min 1 (max 0 (100*(3.01-r)))*r*ic (Wx 0 r)
lemma hhb {r} (p:0 ≤ r) : |HH r| ≤ 4*(1/0.000001) := by
  have:=ic_p (Wx 0 r)
  --> this : 0 ≤ ic (Wx 0 r)
  unfold HH;rw [abs_of_nonneg (by positivity)]
  --> ⊢ min 1 (max 0 (100 * (3.01 - r))) * r * ic (Wx 0 r) ≤ 4 * (1 / 1e-6)
  refine mul_le_mul ?_ (one_div_le_one_div_of_le (by norm_num) (le_max_right _ _)) this (by norm_num)
  --> ⊢ min 1 (max 0 (100 * (3.01 - r))) * r ≤ 4
  rcases le_total r 4 with l|l
  --> l : r ≤ 4
  · exact (mul_le_of_le_one_left p (min_le_left _ _)).trans l
  --> l : 4 ≤ r
  · rw [max_eq_left (by linarith)];/-> ⊢ min 1 0 * r ≤ 4 -/ simp
@[fun_prop] lemma hhc : Continuous HH := by unfold HH Wx;/-> ⊢ Continuous fun r => min 1 (max 0 (100 * (3.01 - r))) * r * ic (1 - r * scn (ww + ww) r) -/ fun_prop
lemma hh1 : Slow fun x:Space=>HH ‖x‖ := .of_bounded (by fun_prop) _ fun _=>hhb (norm_nonneg _)
lemma hh2 : Slow fun x:Config 2=>HH ‖x 0-x 1‖ := .of_bounded (by fun_prop) _ fun _=>hhb (norm_nonneg _)
def FF (a:ℕ) (y:Config 2) := Fx a ‖y 0-R a‖*Fx a ‖y 1-R a‖
lemma fft (a) (p:0<al a) : Trial (FF R a) := by
  have:=Trial.prod (ι:=Fin 2) fun _=>ft a (R a) p
  --> this : Trial fun x => ∏ i, Fx a ‖x i - R a‖
  simp only [Fin.prod_univ_two] at this;/-> this : Trial fun x => Fx a ‖x 0 - R a‖ * Fx a ‖x 1 - R a‖ -/ exact this
lemma ffi (a) (p:0<al a) : ∫ y:Config 2,HH ‖y 0-y 1‖*FF R a y^2 ≤ nf a^4*(√(π/(2*al a+2*al a))^3*∫ x:Space,HH ‖x‖*exp (-al a*‖x‖^2)) := by
  rw [←gg p hh1.weight (R a)]
  --> ⊢ … ≤ nf a ^ 4 * ∫ (x : Space) (y : Space), rexp (-(2 * al a) * ‖x - R a‖ ^ 2) * rexp (-(2 * al a) * ‖y - R a‖ ^ 2) * HH ‖x - y‖
  have:=hh2;have:=fft R a p
  --> this✝ : Slow fun x => HH ‖x 0 - x 1‖;  this : Trial (FF R a)
  let g (x:Space):=exp (-(2*al a)*‖x-R a‖^2)
  have t:Trial g := by unfold g;/-> ⊢ Trial fun x => rexp (-(2 * al a) * ‖x - R a‖ ^ 2) -/ fun_prop (disch:=positivity)
  have b (x):Fx a ‖x-R a‖^2 ≤ nf a^2*g x := calc
    _  ≤  nf a^2*1^2*exp (-al a*(‖x-R a‖*‖x-R a‖))^2 := by rw [Fx,mul_pow,mul_pow];gcongr;/-> ⊢ min 1 (max 0 (100 * (1.5 - ‖x - R a‖))) ≤ 1 -/ exact min_le_left _ _
    _ = _ := by rw [←exp_nat_mul];unfold g;push_cast;/-> ⊢ nf a ^ 2 * 1 ^ 2 * rexp (2 * (-al a * (‖x - R a‖ * ‖x - R a‖))) = nf a ^ 2 * rexp (-(2 * al a) * ‖x - R a‖ ^ 2) -/ ring_nf
  change _ ≤ nf a^4*∫ x,∫ y,g x*g y*HH ‖x-y‖
  --> ⊢ ∫ (y : Config 2), HH ‖y 0 - y 1‖ * FF R a y ^ 2 ≤ nf a ^ 4 * ∫ (x : Space) (y : Space), g x * g y * HH ‖x - y‖
  clear_value g
  have i:Integrable fun y:Config 2=>g (y 0)*g (y 1)*HH ‖y 0-y 1‖ := by fun_prop
  have e:=two i
  --> e : ∫ (y : Config 2), g (y 0) * g (y 1) * HH ‖y 0 - y 1‖ = ∫ (x : Space) (y : Space), g (![x, y] 0) * g (![x, y] 1) * HH ‖![x, y] 0 - ![x, y] 1‖
  simp only [Matrix.cons_val_zero,Matrix.cons_val_one] at e
  --> e : ∫ (y : Config 2), g (y 0) * g (y 1) * HH ‖y 0 - y 1‖ = ∫ (x : Space) (y : Space), g x * g y * HH ‖x - y‖
  rw [←e,←integral_const_mul]
  --> ⊢ … ≤ ∫ (a_1 : Config 2), nf a ^ 4 * (g (a_1 0) * g (a_1 1) * HH ‖a_1 0 - a_1 1‖)
  refine integral_mono (by fun_prop) (i.const_mul _) fun y=>?_
  --> y : Config 2  ⊢ HH ‖y 0 - y 1‖ * FF R a y ^ 2 ≤ nf a ^ 4 * (g (y 0) * g (y 1) * HH ‖y 0 - y 1‖)
  have q:0 ≤ HH ‖y 0-y 1‖ := by unfold HH ic;/-> ⊢ 0 ≤ min 1 (max 0 (100 * (3.01 - ‖y 0 - y 1‖))) * ‖y 0 - y 1‖ * (1 / max (Wx 0 ‖y 0 - y 1‖) 1e-6) -/ positivity
  have:=mul_le_mul_of_nonneg_left (mul_le_mul (b (y 0)) (b (y 1)) (sq_nonneg _) ((sq_nonneg _).trans (b _))) q
  --> this : HH ‖y 0 - y 1‖ * (Fx a ‖y 0 - R a‖ ^ 2 * Fx a ‖y 1 - R a‖ ^ 2) ≤ HH ‖y 0 - y 1‖ * (nf a ^ 2 * g (y 0) * (nf a ^ 2 * g (y 1)))
  simp only [FF];/-> ⊢ HH ‖y 0 - y 1‖ * (Fx a ‖y 0 - R a‖ * Fx a ‖y 1 - R a‖) ^ 2 ≤ nf a ^ 4 * (g (y 0) * g (y 1) * HH ‖y 0 - y 1‖) -/ linarith
def V0 (x:Space) := ∑ a∈range 5,(Cx a ‖x-R a‖-ZZ a/‖x-R a‖)
@[fun_prop] lemma v0w : Weight (V0 R) := by unfold V0;simp only [Cx,scq];/-> ⊢ Weight fun x => ∑ x_1 ∈ range 5, (∑ x_2 ∈ range 2, qq x_1 x_2 * softCoulomb (1 / √(ww + vv x_1 x_2)) ‖x - R x_1‖ - ZZ x_1 / ‖x - R x_1‖) -/ fun_prop
lemma zp (a) : 0 ≤ ZZ a := by unfold ZZ;split_ifs <;> norm_num
lemma uncap {u} (t:Test u) : 0.999976*(form₁ (VV R) u u+mu*∫ x,u x^2) ≤ form₁ (V0 R) u u := by
  rw [form₁_self (by fun_prop) t.trial,form₁_self (by fun_prop) t.trial]
  --> ⊢ 0.999976 * (((∫ (x : Space), gradSq u x) / 2 + ∫ (x : Space), VV R x * u x ^ 2) + mu * ∫ (x : Space), u x ^ 2) ≤ (∫ (x : Space), gradSq u x) / 2 + ∫ (x : Space), V0 R x * u x ^ 2
  have A:∫ x,0.999976*(VV R x*u x^2+mu*u x^2) ≤ ∫ x,(V0 R x*u x^2+∑ a∈range 5,(ZZ a*0.00000025)*(1/‖x-R a‖^2*u x^2)) := by
    refine integral_mono (by fun_prop) (by fun_prop) fun x=>?_
    --> x : Space
    --> ⊢ 0.999976 * (VV R x * u x ^ 2 + mu * u x ^ 2) ≤ V0 R x * u x ^ 2 + ∑ a ∈ range 5, ZZ a * 25e-8 * (1 / ‖x - R a‖ ^ 2 * u x ^ 2)
    dsimp only
    rw [←add_mul,VV,sub_add_cancel,V0,sum_mul,sum_mul,mul_sum,←sum_add_distrib]
    --> ⊢ ∑ i ∈ range 5, 0.999976 * (Vx i ‖x - R i‖ * u x ^ 2) ≤ ∑ x_1 ∈ range 5, ((Cx x_1 ‖x - R x_1‖ - ZZ x_1 / ‖x - R x_1‖) * u x ^ 2 + ZZ x_1 * 25e-8 * (1 / ‖x - R x_1‖ ^ 2 * u x ^ 2))
    refine sum_le_sum fun a _=>?_
    --> a : ℕ;  x✝ : a ∈ range 5
    --> ⊢ 0.999976 * (Vx a ‖x - R a‖ * u x ^ 2) ≤ (Cx a ‖x - R a‖ - ZZ a / ‖x - R a‖) * u x ^ 2 + ZZ a * 25e-8 * (1 / ‖x - R a‖ ^ 2 * u x ^ 2)
    have:=mul_le_mul_of_nonneg_left (cap (norm_nonneg (x-R a))) (mul_nonneg (zp a) (sq_nonneg (u x)))
    --> this : ZZ a * u x ^ 2 * (1 / ‖x - R a‖) ≤ ZZ a * u x ^ 2 * (ic ‖x - R a‖ + 25e-8 * (1 / ‖x - R a‖ ^ 2))
    unfold Vx;/-> ⊢ 0.999976 * ((Cx a ‖x - R a‖ - ZZ a * ic ‖x - R a‖) * (1 / 0.999976) * u x ^ 2) ≤ … -/ linear_combination this
  simp (disch:=fun_prop) only [integral_add,integral_const_mul,integral_finsetSum] at A
  --> A : 0.999976 * ((∫ (a : Space), VV R a * u a ^ 2) + mu * ∫ (a : Space), u a ^ 2) ≤ (∫ (a : Space), V0 R a * u a ^ 2) + ∑ x ∈ range 5, ZZ x * 25e-8 * ∫ (a : Space), 1 / ‖a - R x‖ ^ 2 * u a ^ 2
  have B:=sum_le_sum (s:=range 5) fun a _=>mul_le_mul_of_nonneg_left (hardy t (R a)) (mul_nonneg (zp a) (by norm_num:(0:ℝ) ≤ 0.00000025))
  --> B : ∑ i ∈ range 5, ZZ i * 25e-8 * ∫ (x : Space), 1 / ‖x - R i‖ ^ 2 * u x ^ 2 ≤ ∑ i ∈ range 5, ZZ i * 25e-8 * (4 * ∫ (x : Space), gradSq u x)
  rw [←sum_mul,←sum_mul,show ∑ a∈range 5,ZZ a=12 by norm_num [sum_range_succ,ZZ]] at B
  --> B : … ≤ 12 * 25e-8 * (4 * ∫ (x : Space), gradSq u x)
  linarith
def sr (r:ℝ) := 1/r-scn (ww+ww) r
lemma ons (w:0<ww) (v:∀ a∈range 5,∀ k∈range 2,0<vv a k) (x:Config 11) :
    (∑ i,∑ a∈range 5,Cx a ‖x i-R a‖)-11*(1/√(2*π*ww))-∑ a∈range 5,(PK a a 0/2+∑ b∈range a,PK a b ‖R a-R b‖) ≤ ∑ i,∑ j∈Iio i,scn (ww+ww) ‖x i-x j‖ := by
  have o:=onsager_clouds x (w:=fun _=>ww) (fun _=>w) (range 5 ×ˢ range 2) (fun p=>qq p.1 p.2) (fun p=>R p.1) (v:=fun p=>vv p.1 p.2) (fun p h=>v _ (mem_product.1 h).1 _ (mem_product.1 h).2)
  --> o : ∑ i, (∑ a ∈ range 5 ×ˢ range 2, qq a.1 a.2 * softCoulomb (1 / √(ww + vv a.1 a.2)) ‖x i - R a.1‖ - 1 / √(2 * π * ww)) - (∑ a ∈ range 5 ×ˢ range 2, ∑ b ∈ range 5 ×ˢ range 2, qq a.1 a.2 * softCoulomb (1 / √(vv a.1 a.2 + vv b.1 b.2)) ‖R a.1 - R b.1‖ * qq b.1 b.2) / 2 ≤ ∑ i, ∑ j < i, softCoulomb (1 / √(ww + ww)) ‖x i - x j‖
  simp only [←scq,sum_product,sum_sub_distrib,sum_const,card_univ,Fintype.card_fin,nsmul_eq_mul,Nat.cast_ofNat] at o
  --> o : ∑ x_1, ∑ x_2 ∈ range 5, ∑ x_3 ∈ range 2, qq x_2 x_3 * scn (ww + vv x_2 x_3) ‖x x_1 - R x_2‖ - 11 * (1 / √(2 * π * ww)) - (∑ x ∈ range 5, ∑ x_1 ∈ range 2, ∑ x_2 ∈ range 5, ∑ x_3 ∈ range 2, qq x x_1 * scn (vv x x_1 + vv x_2 x_3) ‖R x - R x_2‖ * qq x_2 x_3) / 2 ≤ ∑ x_1, ∑ x_2 < x_1, scn (ww + ww) ‖x x_1 - x x_2‖
  have t:=tri (fun _ _=>1/2) (fun a b=>PK a b ‖R a-R b‖) (fun a b=>by
    --> a b : ℕ  ⊢ PK a b ‖R a - R b‖ = PK b a ‖R b - R a‖
    unfold PK;rw [sum_comm];simp only [norm_sub_rev (R a),mul_comm (qq a _),add_comm (vv a _)]) 5
  --> t : ∑ r ∈ range 5, ∑ s ∈ range 5, 1 / 2 * PK r s ‖R r - R s‖ = ∑ r ∈ range 5, (1 / 2 * PK r r ‖R r - R r‖ + ∑ s ∈ range r, (1 / 2 + 1 / 2) * PK r s ‖R r - R s‖)
  simp only [add_halves,one_mul,one_div_mul_eq_div,sub_self,norm_zero,←sum_div] at t
  --> t : (∑ i ∈ range 5, ∑ i_1 ∈ range 5, PK i i_1 ‖R i - R i_1‖) / 2 = ∑ x ∈ range 5, (PK x x 0 / 2 + ∑ x_1 ∈ range x, PK x x_1 ‖R x - R x_1‖)
  rw [←t]
  --> ⊢ … - (∑ i ∈ range 5, ∑ i_1 ∈ range 5, PK i i_1 ‖R i - R i_1‖) / 2 ≤ …
  refine le_of_eq_of_le ?_ o
  --> ⊢ … = ∑ x_1, ∑ x_2 ∈ range 5, ∑ x_3 ∈ range 2, qq x_2 x_3 * scn (ww + vv x_2 x_3) ‖x x_1 - R x_2‖ - 11 * (1 / √(2 * π * ww)) - (∑ x ∈ range 5, ∑ x_1 ∈ range 2, ∑ x_2 ∈ range 5, ∑ x_3 ∈ range 2, qq x x_1 * scn (vv x x_1 + vv x_2 x_3) ‖R x - R x_2‖ * qq x_2 x_3) / 2
  exact congrArg₂ (·-·) rfl (congrArg (·/2) (sum_congr rfl fun a _=>by rw [sum_comm];/-> a : ℕ;  x✝ : a ∈ range 5  ⊢ ∑ i ∈ range 5, PK a i ‖R a - R i‖ = ∑ y ∈ range 5, ∑ x ∈ range 2, ∑ x_1 ∈ range 2, qq a x * scn (vv a x + vv y x_1) ‖R a - R y‖ * qq y x_1 -/ simp only [PK,mul_right_comm (qq a _) (qq _ _)]))
end W
end
end

-- Module Main
theorem Facts.Up (h : _root_.Facts) : Up.Facts :=
  ⟨h.1, h.2.1, h.2.2.1, trivial⟩
theorem Facts.Nu (h : _root_.Facts) : Nu.Facts := …  -- left out, as it's much like another proof
section
noncomputable section
namespace W
open QM Finset Real Numerics
section
variable {R:ℕ→Space} (h:Nu.Facts) (n:Near R)
def gv (R:ℕ→Space) (a:ℕ) (x:Space) := VV R x*Ux a ‖x-R a‖-Kx a ‖x-R a‖
def qv (R:ℕ→Space) (a:ℕ) (x:Space) := AA a*gv R a x-be a*Fx a ‖x-R a‖
@[fun_prop] lemma gvr (a) : Rapid (gv R a) := by
  have:=(ut a (R a)).rapid;have:=(kt a (R a)).rapid
  --> this✝ : Rapid fun x => Ux a ‖x - R a‖;  this : Rapid fun x => Kx a ‖x - R a‖
  unfold gv;/-> ⊢ Rapid fun x => VV R x * Ux a ‖x - R a‖ - Kx a ‖x - R a‖ -/ fun_prop
lemma gvm {a} (l:a<3) (x) : gv R a x=Mx a ‖x-R a‖ (∑ b∈range 5,if b=a then 0 else Vx b ‖x-R b‖) := by
  unfold gv Mx VV;congr 3
  --> ⊢ ∑ a ∈ range 5, Vx a ‖x - R a‖ = Vx a ‖x - R a‖ + ∑ b ∈ range 5, if b = a then 0 else Vx b ‖x - R b‖
  interval_cases a <;> simp [sum_range_succ] <;> ring
lemma gvz {a x} (l:RR a ≤ ‖x-R a‖) : gv R a x=0 := by simp [gv,uz a l]
include h
lemma qvr {a} (l:a<3) : Rapid (qv R a) := by
  have:=(ft a (R a) (f_p h a mr).2.1).rapid
  --> this : Rapid fun x => Fx a ‖x - R a‖
  unfold qv;/-> ⊢ Rapid fun x => AA a * gv R a x - be a * Fx a ‖x - R a‖ -/ fun_prop
lemma qd {F:Space→ℝ} (i:Integrable F) (c:Space) (M:ℕ→ℝ)
    (b:∀ i<NQ,∀ x,Bin i ‖x-c‖→En (gr i) (gr (i+1)) ‖x-c‖→F x ≤ M i) (z:∀ x,3.01 ≤ ‖x-c‖→F x=0) :
    ∫ x,F x ≤ ∑ i∈range NQ,M i*((gr (i+1)^3-gr i^3)*(π*4/3)) := by
  have:=f_n h
  --> this : NQ + 1 < NN
  exact quadr i c (f_g0 h) (fun i _=>(f_gp h i mr).1) (fun i _=>(f_gp h i mr).2) (fun i l x e=>b i l x (bq h (by omega) e) e) fun x l=>z x ((f_gq h).le.trans l)
include n
lemma sep {a b} (l:a<3) (m:b<3) (e:a≠b) (x:Space) : RR a ≤ ‖x-R a‖ ∨ RR b ≤ ‖x-R b‖ := by
  by_contra! c
  --> c : ‖x - R a‖ < RR a ∧ ‖x - R b‖ < RR b  ⊢ False
  linarith [c.1,c.2,(f_sep h a mr b mr).resolve_left e,(t3 x (R a) (R b)).1,(n.d (a:=a) (b:=b) (by omega) (by omega)).1]
lemma iq {a} (l:a<3) : ∫ x,qv R a x^2 ≤ IQ a := by
  have:=qvr (R:=R) h l
  --> this : Rapid (qv R a)
  refine qd h (by fun_prop) (R a) (Qh a) (fun i m x b q=>?_) fun x z=>?_
  --> i : ℕ;  m : i < NQ;  x : Space;  b : Bin i ‖x - R a‖;  q : En (gr i) (gr (i + 1)) ‖x - R a‖
  --> ⊢ qv R a x ^ 2 ≤ Qh a i
  · rw [qv,gvm l,sq];/-> ⊢ (AA a * Mx a ‖x - R a‖ (∑ b ∈ range 5, if b = a then 0 else Vx b ‖x - R b‖) - be a * Fx a ‖x - R a‖) * (AA a * Mx a ‖x - R a‖ (∑ b ∈ range 5, if b = a then 0 else Vx b ‖x - R b‖) - be a * Fx a ‖x - R a‖) ≤ Qh a i -/ exact (Qe a b q (oth h n x l m q.2)).2
  --> x : Space;  z : 3.01 ≤ ‖x - R a‖  ⊢ qv R a x ^ 2 = 0
  · rw [qv,gvz (by linarith [(rr a).2]),fz a (by linarith)];/-> ⊢ (AA a * 0 - be a * 0) ^ 2 = 0 -/ simp
lemma oneb {u} (t:Test u) : 0.999976*mu*(∫ x,u x^2)-∑ a∈range 3,UU a*((∫ x,Fx a ‖x-R a‖*u x)*∫ x,Fx a ‖x-R a‖*u x) ≤ 
    (∫ x,1*gradSq u x)/2+(∫ x,V0 R x*u x^2)+∑ a∈range 3,(∫ x,qv R a x*u x)*∫ x,qv R a x*u x := by
  have A:=(good3 R (fun a _=>(f_p h a mr).1) (goal h n)).temple (by fun_prop) (g:=gv R) (fun a=>ut a (R a)) (fun a _ f=>ugr R a f)
    (fun a l b m e x=>by
      --> a : ℕ;  l : a < 3;  b : ℕ;  m : b < 3;  e : a ≠ b;  x : Space  ⊢ gv R a x * Ux b ‖x - R b‖ = 0
      rcases sep h n l m e x with z|z
      --> z : RR a ≤ ‖x - R a‖
      · simp [gvz z]
      --> z : RR b ≤ ‖x - R b‖
      · simp [uz b z])
    (fun a l=>le_trans (qd h (F:=fun x=>gv R a x*Ux a ‖x-R a‖) ((gvr a).memLp.integrable_mul (ut a _).memLp) (R a) (Dh a) (fun i m x b q=>by rw [gvm l];/-> a : ℕ;  l : a < 3;  i : ℕ;  m : i < NQ;  x : Space;  b : Bin i ‖x - R a‖;  q : En (gr i) (gr (i + 1)) ‖x - R a‖  ⊢ Mx a ‖x - R a‖ (∑ b ∈ range 5, if b = a then 0 else Vx b ‖x - R b‖) * Ux a ‖x - R a‖ ≤ Dh a i -/ exact (De a b q (oth h n x l m q.2)).2)
      (fun x z=>by rw [gvz (by linarith [(rr a).2]),zero_mul])) (f_iD h a mr)) t
  --> A : 0 ≤ form₁ (VV R) u u + ∑ a ∈ range 3, (∫ (x : Space), gv R a x * u x) ^ 2
  have B:=uncap R t
  --> B : 0.999976 * (form₁ (VV R) u u + mu * ∫ (x : Space), u x ^ 2) ≤ form₁ (V0 R) u u
  rw [form₁_self (v0w R) t.trial] at B
  --> B : … ≤ (∫ (x : Space), gradSq u x) / 2 + ∫ (x : Space), V0 R x * u x ^ 2
  have C (a) (l:a∈range 3):0.999976*(∫ x,gv R a x*u x)^2 ≤ UU a*((∫ x,Fx a ‖x-R a‖*u x)*∫ x,Fx a ‖x-R a‖*u x)+(∫ x,qv R a x*u x)*∫ x,qv R a x*u x := by
    obtain ⟨_,p,U⟩:=f_p h a (mem_range.1 l)
    --> left✝ : 0 < YY a;  p : 0 < al a;  U : 0 < UU a
    have:=ft a (R a) p
    --> this : Trial fun x => Fx a ‖x - R a‖
    simp only [qv,sub_mul,mul_assoc]
    --> ⊢ … ≤ … + (∫ (x : Space), AA a * (gv R a x * u x) - be a * (Fx a ‖x - R a‖ * u x)) * ∫ (x : Space), AA a * (gv R a x * u x) - be a * (Fx a ‖x - R a‖ * u x)
    rw [integral_sub (by fun_prop) ((t.integrable_mul this.continuous).const_mul _),integral_const_mul,integral_const_mul]
    --> ⊢ … ≤ … + ((AA a * ∫ (a_1 : Space), gv R a a_1 * u a_1) - be a * ∫ (a_1 : Space), Fx a ‖a_1 - R a‖ * u a_1) * ((AA a * ∫ (a_1 : Space), gv R a a_1 * u a_1) - be a * ∫ (a_1 : Space), Fx a ‖a_1 - R a‖ * u a_1)
    generalize (∫ x,gv R a x*u x)=g
    --> g : ℝ  ⊢ 0.999976 * g ^ 2 ≤ … + (AA a * g - …) * (AA a * g - …)
    generalize (∫ x,Fx a ‖x-R a‖*u x)=f
    --> f : ℝ  ⊢ 0.999976 * g ^ 2 ≤ UU a * (f * f) + (AA a * g - be a * f) * (AA a * g - be a * f)
    have e:AA a^2*UU a=0.999976*(UU a+be a^2) := by rw [AA,sq_sqrt (by positivity)];/-> ⊢ 0.999976 * (1 + be a ^ 2 / UU a) * UU a = 0.999976 * (UU a + be a ^ 2) -/ field_simp
    refine le_of_mul_le_mul_left ?_ (show 0<UU a+be a^2 by positivity)
    --> ⊢ (UU a + be a ^ 2) * (0.999976 * g ^ 2) ≤ (UU a + be a ^ 2) * (UU a * (f * f) + …)
    linear_combination sq_nonneg (UU a*f-be a*(AA a*g-be a*f))-g^2*e
  have D:=sum_le_sum C
  --> D : ∑ i ∈ range 3, 0.999976 * (∫ (x : Space), gv R i x * u x) ^ 2 ≤ ∑ i ∈ range 3, (UU i * ((∫ (x : Space), Fx i ‖x - R i‖ * u x) * ∫ (x : Space), Fx i ‖x - R i‖ * u x) + (∫ (x : Space), qv R i x * u x) * ∫ (x : Space), qv R i x * u x)
  rw [←mul_sum,sum_add_distrib] at D
  --> D : 0.999976 * ∑ i ∈ range 3, (∫ (x : Space), gv R i x * u x) ^ 2 ≤ ∑ x ∈ range 3, UU x * ((∫ (x_1 : Space), Fx x ‖x_1 - R x‖ * u x_1) * ∫ (x_1 : Space), Fx x ‖x_1 - R x‖ * u x_1) + ∑ x ∈ range 3, (∫ (x_1 : Space), qv R x x_1 * u x_1) * ∫ (x_1 : Space), qv R x x_1 * u x_1
  simp only [one_mul];/-> ⊢ … ≤ ((∫ (x : Space), gradSq u x) / 2 + ∫ (x : Space), V0 R x * u x ^ 2) + … -/ linarith
lemma pw (y:Config 2) (d:y 0≠y 1) (u:ℝ) : ∀ c:ℕ→ℝ,∑ a∈range 3,(2*c a*(FF R a y*u)-c a^2*(HH ‖y 0-y 1‖*FF R a y^2)) ≤ sr ‖y 0-y 1‖*u^2 := by
  intro c
  --> c : ℕ → ℝ
  have p:=norm_sub_pos_iff.2 d
  --> p : 0 < ‖y 0 - y 1‖
  have s:0 ≤ sr ‖y 0-y 1‖ := by rw [sr,scq,sub_nonneg];/-> ⊢ softCoulomb (1 / √(ww + ww)) ‖y 0 - y 1‖ ≤ 1 / ‖y 0 - y 1‖ -/ exact softCoulomb_le _ p
  by_cases e:∀ a∈range 3,FF R a y=0
  --> e : ∀ a ∈ range 3, FF R a y = 0
  · rw [sum_eq_zero fun a l=>by simp [e a l]];/-> ⊢ 0 ≤ sr ‖y 0 - y 1‖ * u ^ 2 -/ positivity
  --> e : ¬∀ a ∈ range 3, FF R a y = 0
  push Not at e
  --> e : ∃ a ∈ range 3, FF R a y ≠ 0
  obtain ⟨a,l,e⟩:=e
  --> a : ℕ;  l : a ∈ range 3;  e : FF R a y ≠ 0
  have a0:‖y 0-R a‖<1.5 := not_le.1 fun z=>e (by simp [FF,fz a z])
  have a1:‖y 1-R a‖<1.5 := not_le.1 fun z=>e (by simp [FF,fz a z])
  rw [sum_eq_single_of_mem a l fun b m z=>by
    --> b : ℕ;  m : b ∈ range 3;  z : b ≠ a
    --> ⊢ 2 * c b * (FF R b y * u) - c b ^ 2 * (HH ‖y 0 - y 1‖ * FF R b y ^ 2) = 0
    rcases sep h n (mem_range.1 m) (mem_range.1 l) z (y 0) with z|z
    --> z : RR b ≤ ‖y 0 - R b‖
    · simp [FF,fz b ((rr b).1.trans z)]
    --> z : RR a ≤ ‖y 0 - R a‖
    · linarith [(rr a).1]]
  --> ⊢ 2 * c a * (FF R a y * u) - c a ^ 2 * (HH ‖y 0 - y 1‖ * FF R a y ^ 2) ≤ sr ‖y 0 - y 1‖ * u ^ 2
  have r3:‖y 0-y 1‖<3 := by linarith [(t3 (y 0) (y 1) (R a)).2.1]
  generalize ‖y 0-y 1‖=r at *
  --> r : ℝ;  p : 0 < r;  s : 0 ≤ sr r;  r3 : r < 3
  --> ⊢ 2 * c a * (FF R a y * u) - c a ^ 2 * (HH r * FF R a y ^ 2) ≤ sr r * u ^ 2
  obtain ⟨i,m,q⟩:=fb gr r ((f_g0 h).trans_le p.le) NQ (by linarith [f_gq h])
  --> i : ℕ;  m : i < NQ;  q : En (gr i) (gr (i + 1)) r
  have:=f_n h
  --> this : NQ + 1 < NN
  have w:=(f_wl h i mr).trans_le (We 0 (bq h (by omega) q) q).1
  --> w : 1e-6 < Wx 0 r
  have E:sr r*HH r=1 := by
    have z:Wx 0 r≠0 := by linarith
    rw [HH,min_eq_left (le_max_of_le_right (by linarith)),ic,max_eq_left w.le,show sr r=Wx 0 r/r by unfold sr Wx;/-> ⊢ 1 / r - scn (ww + ww) r = (1 - r * scn (ww + ww) r) / r -/ field_simp]
    --> ⊢ Wx 0 r / r * (1 * r * (1 / Wx 0 r)) = 1
    field_simp
  linear_combination mul_nonneg s (sq_nonneg (u-c a*HH r*FF R a y))-(2*c a*FF R a y*u-c a^2*HH r*FF R a y^2)*E
lemma twob {u:Config 2→ℝ} (t:Test u) : ∑ a∈range 3,UU a*((∫ y,FF R a y*u y)*∫ y,FF R a y*u y) ≤ ∫ y,sr ‖y 0-y 1‖*u y^2 := by
  have H:=hh2
  --> H : Slow fun x => HH ‖x 0 - x 1‖
  have i (a) (l:a∈range 3):Integrable fun y=>FF R a y*u y := by have:=fft R a (f_p h a (mem_range.1 l)).2.1;/-> this : Trial (FF R a) -/ fun_prop
  have j (a) (l:a∈range 3):Integrable fun y:Config 2=>HH ‖y 0-y 1‖*FF R a y^2 := by have:=fft R a (f_p h a (mem_range.1 l)).2.1;fun_prop
  let c (a):=UU a*∫ y,FF R a y*u y
  have k (a l):=((i a l).const_mul (2*c a)).sub' ((j a l).const_mul (c a^2))
  --> k : ∀ a ∈ range 3, Integrable (fun a_1 => 2 * c a * (FF R a a_1 * u a_1) - c a ^ 2 * (HH ‖a_1 0 - a_1 1‖ * FF R a a_1 ^ 2)) volume
  refine le_trans ?_ (integral_mono_ae (integrable_finsetSum _ k) (by simp only [sr,scq];fun_prop) (by
    --> ⊢ (fun a => ∑ i ∈ range 3, (2 * c i * (FF R i a * u a) - c i ^ 2 * (HH ‖a 0 - a 1‖ * FF R i a ^ 2))) ≤ᵐ[volume] fun y => sr ‖y 0 - y 1‖ * u y ^ 2
    filter_upwards [ae_distinct] with y d;/-> y : Config 2;  d : ∀ (i j : Fin 2), i ≠ j → y i ≠ y j  ⊢ ∑ i ∈ range 3, (2 * c i * (FF R i y * u y) - c i ^ 2 * (HH ‖y 0 - y 1‖ * FF R i y ^ 2)) ≤ sr ‖y 0 - y 1‖ * u y ^ 2 -/ exact pw h n y (d 0 1 (by simp)) _ c))
  --> ⊢ … ≤ ∫ (x : Config 2), ∑ i ∈ range 3, (2 * c i * (FF R i x * u x) - c i ^ 2 * (HH ‖x 0 - x 1‖ * FF R i x ^ 2))
  rw [integral_finsetSum _ k];refine sum_le_sum fun a l=>?_
  --> a : ℕ;  l : a ∈ range 3
  --> ⊢ … ≤ ∫ (a_1 : Config 2), 2 * c a * (FF R a a_1 * u a_1) - c a ^ 2 * (HH ‖a_1 0 - a_1 1‖ * FF R a a_1 ^ 2)
  rw [integral_sub ((i a l).const_mul _) ((j a l).const_mul _),integral_const_mul,integral_const_mul]
  --> ⊢ … ≤ (2 * c a * ∫ (a_1 : Config 2), FF R a a_1 * u a_1) - c a ^ 2 * ∫ (a_1 : Config 2), HH ‖a_1 0 - a_1 1‖ * FF R a a_1 ^ 2
  obtain ⟨_,p,U⟩:=f_p h a (mem_range.1 l)
  --> left✝ : 0 < YY a;  p : 0 < al a;  U : 0 < UU a
  have:=hh1
  --> this : Slow fun x => HH ‖x‖
  have I:∫ x:Space,HH ‖x‖*exp (-al a*‖x‖^2) ≤ IH a := qd h (by fun_prop (disch:=assumption)) 0 (Hh a)
    (fun i _ x b q=>by rw [sub_zero] at b q;rw [sq];exact (He a b q).2) (fun x z=>by rw [sub_zero] at z;rw [HH,max_eq_left (by linarith)];/-> x : Space;  z : 3.01 ≤ ‖x‖  ⊢ min 1 0 * ‖x‖ * ic (Wx 0 ‖x‖) * rexp (-al a * ‖x‖ ^ 2) = 0 -/ simp)
  have J:UU a*(∫ y:Config 2,HH ‖y 0-y 1‖*FF R a y^2) ≤ 1 := le_trans (by grw [ffi R a p,I]) (f_iH h a (mem_range.1 l))
  have:=mul_le_mul_of_nonneg_left J (mul_nonneg U.le (sq_nonneg (∫ y,FF R a y*u y)))
  --> this : UU a * (∫ (y : Config 2), FF R a y * u y) ^ 2 * (UU a * ∫ (y : Config 2), HH ‖y 0 - y 1‖ * FF R a y ^ 2) ≤ UU a * (∫ (y : Config 2), FF R a y * u y) ^ 2 * 1
  simp only [c];/-> ⊢ … ≤ (2 * (UU a * ∫ (y : Config 2), FF R a y * u y) * ∫ (y : Config 2), FF R a y * u y) - (UU a * ∫ (y : Config 2), FF R a y * u y) ^ 2 * … -/ linarith
lemma pcs {a b} (l:a<5) (m:b<a) : pc a b ≤ ZZ a*ZZ b/‖R a-R b‖-PK a b ‖R a-R b‖ := by
  obtain ⟨u,v⟩:=n.d l (m.trans l)
  --> u : DD a b - 0.3 ≤ ‖R a - R b‖;  v : ‖R a - R b‖ ≤ DD a b + 0.3
  obtain ⟨i,_,e⟩:=fb (dg a b) ‖R a-R b‖ (by unfold dg;push_cast;linarith) 6001 (by unfold dg;push_cast;/-> ⊢ ‖R a - R b‖ < DD a b - 0.3 + 6001 / 10000 -/ linarith)
  --> i : ℕ;  left✝ : i < 6001;  e : En (dg a b i) (dg a b (i + 1)) ‖R a - R b‖
  obtain ⟨p,q⟩:=f_pc h a mr b mr i mr
  --> p : 0.3 < DD a b
  --> q : pc a b ≤ ZZ a * ZZ b / dg a b (i + 1) - ∑ k ∈ range 2, ∑ l ∈ range 2, max (qq a k * qq b l * scn (vv a k + vv b l) (dg a b (i + 1))) (qq a k * qq b l * scn (vv a k + vv b l) (dg a b i))
  have z:0<dg a b i := add_pos_of_pos_of_nonneg (by linarith) (by positivity)
  exact q.trans (sub_le_sub (div_le_div_of_nonneg_left (mul_nonneg (zp a) (zp b)) (z.trans_le e.1) e.2)
    (sum_le_sum fun k _=>sum_le_sum fun j _=>(En.sc _ ⟨sca _ _ _ (norm_nonneg _) e.2,sca _ _ _ z.le e.1⟩).2))
lemma lower : -35.96356 ≤ (molecule 11 6 (nucleiOf 5 ZZ fun a k=>R a (Fin.ofNat 3 k))).groundEnergy := by
  have G:=regular_molecule 11 6 (nucleiOf 5 ZZ fun a k=>R a (Fin.ofNat 3 k))
  --> G : Regular (molecule 11 6 (nucleiOf 5 ZZ fun a k => (R a).ofLp (Fin.ofNat 3 k)))
  rw [G.le_groundEnergy_iff_states]
  --> ⊢ ∀ (ψ : (Fin 11 → Space) → ℝ), ….IsState ψ → -35.96356 ≤ (molecule 11 6 (nucleiOf 5 ZZ fun a k => (R a).ofLp (Fin.ofNat 3 k))).energy ψ
  rintro ψ ⟨s,c,P,N⟩
  --> ψ : (Fin 11 → Space) → ℝ;  s : ContDiff ℝ (↑⊤) ψ;  c : HasCompactSupport ψ
  --> P : (molecule 11 6 (nucleiOf 5 ZZ fun a k => (R a).ofLp (Fin.ofNat 3 k))).Allowed ψ
  --> N : ∫ (x : Fin 11 → Space), ψ x ^ 2 = 1
  have t:Test ψ:=⟨s,c⟩
  change Pauli 6 ψ at P
  have Gw:=G.weight
  --> Gw : Weight (molecule 11 6 (nucleiOf 5 ZZ fun a k => (R a).ofLp (Fin.ofNat 3 k))).potential
  rw [energy_eq Gw t.trial]
  --> ⊢ -35.96356 ≤ ∑ i, (∫ (x : Config 11), gradSqOf i ψ x) / (2 * ….mass i) + ∫ (x : Fin 11 → Space), (molecule 11 6 (nucleiOf 5 ZZ fun a k => (R a).ofLp (Fin.ofNat 3 k))).potential x * ψ x ^ 2
  let f (a) (x:Space):=Fx a ‖x-R a‖
  have fr (a) (l:a∈range 3):Rapid (f a):=(ft a _ (f_p h a (mem_range.1 l)).2.1).rapid
  have qr (a) (l:a∈range 3):=qvr (R:=R) h (mem_range.1 l)
  --> qr : ∀ a ∈ range 3, Rapid (qv R a)
  have A (i:Fin 11):=Slice.Lifts.le ((((Slice.one i).lifts_sq t.rapid).const_mul (0.999976*mu)).sub (Slice.Lifts.sum (range 3) fun a l=>((Slice.one i).lifts_overlaps t.rapid (fr a l).weight (fr a l).weight).const_mul (UU a)))
    ((((lifts_gradSq t i (Weight.const 1)).div_const 2).add ((Slice.one i).lifts_mean t.rapid (v0w R))).add (Slice.Lifts.sum (range 3) fun a l=>(Slice.one i).lifts_overlaps t.rapid (qr a l).weight (qr a l).weight)) fun x=>oneb h n ((Slice.one i).test t x)
  --> A : ∀ (i : Fin 11), (0.999976 * mu * ∫ (x : Config 11), ψ x ^ 2) - ∑ a ∈ range 3, UU a * (Slice.one i).rdm ψ (f a) (f a) ≤ ((∫ (x : Config 11), 1 * gradSqOf i ψ x) / 2 + ∫ (x : Config 11), V0 R ((Slice.one i).get x) * ψ x ^ 2) + ∑ a ∈ range 3, (Slice.one i).rdm ψ (qv R a) (qv R a)
  have A:=sum_le_sum (s:=univ) fun i _=>A i
  --> A : ∑ i, (… - …) ≤ ∑ i, (… + …)
  have ro (g):∑ i,(Slice.one i).rdm ψ g g=spinRdm₁ 6 ψ 0 g g+spinRdm₁ 6 ψ 1 g g := by
    rw [sum_by_spin 6];/-> ⊢ ∑ s ∈ range 2, ∑ i with spin 6 i = s, (Slice.one i).rdm ψ g g = spinRdm₁ 6 ψ 0 g g + spinRdm₁ 6 ψ 1 g g -/ simp [sum_range_succ,spinRdm₁]
  have ge (i:Fin 11) (x):(Slice.one i).get x=x i := rfl
  simp only [sum_add_distrib,sum_sub_distrib,sum_comm (s:=(univ:Finset (Fin 11))) (t:=range 3),←mul_sum,ro,ge,N,one_mul,mul_one,sum_const,card_univ,Fintype.card_fin,nsmul_eq_mul,Nat.cast_ofNat] at A
  --> A : 0.999976 * (11 * mu) - ∑ x ∈ range 3, UU x * (spinRdm₁ 6 ψ 0 (f x) (f x) + spinRdm₁ 6 ψ 1 (f x) (f x)) ≤ (∑ x, (∫ (x_1 : Config 11), gradSqOf x ψ x_1) / 2 + ∑ x, ∫ (x_1 : Config 11), V0 R (x_1 x) * ψ x_1 ^ 2) + (∑ x ∈ range 3, spinRdm₁ 6 ψ 0 (qv R x) (qv R x) + ∑ x ∈ range 3, spinRdm₁ 6 ψ 1 (qv R x) (qv R x))
  let F (i j:Fin 11):=∫ x,sr ‖x i-x j‖*ψ x^2
  have B (s r):∑ a∈range 3,UU a*spinRdm₂ 6 ψ s r (f a) (f a) (f a) (f a) ≤ ∑ i with spin 6 i=s,∑ j with spin 6 j=r ∧ j≠i,F i j := by
    have e (X:ℕ→ℕ→ℝ):∑ a∈range 3,∑ b∈range 3,(if a=b then UU a else 0)*X a b=∑ a∈range 3,UU a*X a a := by simp [sum_range_succ]
    have:=lift_pairs (I:=range 3) (M:=fun a b=>if a=b then UU a else 0) (f:=f) (g:=f) (w:=fun y=>sr ‖y 0-y 1‖) s r P t (by simp only [sr,scq];fun_prop) (fun a l=>⟨fr a l,fr a l⟩) (fun u t _=>by rw [e];/-> u : (Fin 2 → Space) → ℝ;  t : Test u;  x✝ : s = r → Pauli 2 u  ⊢ ∑ a ∈ range 3, UU a * ((∫ (y : Fin 2 → Space), f a (y 0) * f a (y 1) * u y) * ∫ (y : Fin 2 → Space), f a (y 0) * f a (y 1) * u y) ≤ ∫ (y : Config 2), sr ‖y 0 - y 1‖ * u y ^ 2 -/ exact twob h n t)
    --> this : ∑ a ∈ range 3, ∑ b ∈ range 3, (if a = b then UU a else 0) * spinRdm₂ 6 ψ s r (f a) (f a) (f b) (f b) ≤ ∑ i with spin 6 i = s, ∑ j with spin 6 j = r ∧ j ≠ i, ∫ (x : Config 11), sr ‖![x i, x j] 0 - ![x i, x j] 1‖ * ψ x ^ 2
    rw [e] at this;/-> this : ∑ a ∈ range 3, UU a * spinRdm₂ 6 ψ s r (f a) (f a) (f a) (f a) ≤ … -/ exact this
  have Z (s):0 ≤ ∑ i with spin 6 i=s,∑ j with spin 6 j=s ∧ j≠i,F i j := sum_nonneg fun i _=>sum_nonneg fun j l=>integral_nonneg_of_ae (by
    --> s : ℕ;  i : Fin 11;  x✝ : i ∈ {i | spin 6 i = s};  j : Fin 11;  l : j ∈ {j | spin 6 j = s ∧ j ≠ i}
    --> ⊢ 0 ≤ᵐ[volume] fun x => sr ‖x i - x j‖ * ψ x ^ 2
    filter_upwards [ae_distinct] with x d
    --> x : Fin 11 → Space;  d : ∀ (i j : Fin 11), i ≠ j → x i ≠ x j  ⊢ 0 x ≤ sr ‖x i - x j‖ * ψ x ^ 2
    refine mul_nonneg ?_ (sq_nonneg _)
    --> ⊢ 0 ≤ sr ‖x i - x j‖
    rw [sr,scq,sub_nonneg];/-> ⊢ softCoulomb (1 / √(ww + ww)) ‖x i - x j‖ ≤ 1 / ‖x i - x j‖ -/ exact softCoulomb_le _ (norm_sub_pos_iff.2 (d i j (mem_filter.1 l).2.2.symm)))
  have S:=sum_pairs_by_spin 6 F
  --> S : ∑ i, ∑ j < i, (F i j + F j i) = ∑ s ∈ range 2, ∑ t ∈ range 2, ∑ i with spin 6 i = s, ∑ j with spin 6 j = t ∧ j ≠ i, F i j
  have sy (i j):F i j+F j i=2*F i j := by simp only [F,two_mul,norm_sub_rev]
  simp only [sy,←mul_sum,sum_range_succ,sum_range_zero] at S
  --> S : 2 * ∑ i, ∑ i_1 < i, F i i_1 = 0 + (0 + ∑ i with spin 6 i = 0, ∑ j with spin 6 j = 0 ∧ j ≠ i, F i j + ∑ i with spin 6 i = 0, ∑ j with spin 6 j = 1 ∧ j ≠ i, F i j) + (0 + ∑ i with spin 6 i = 1, ∑ j with spin 6 j = 0 ∧ j ≠ i, F i j + ∑ i with spin 6 i = 1, ∑ j with spin 6 j = 1 ∧ j ≠ i, F i j)
  have O (a) (l:a∈range 3):2*(UU a*(spinRdm₁ 6 ψ 0 (f a) (f a)+spinRdm₁ 6 ψ 1 (f a) (f a))+(spinRdm₁ 6 ψ 0 (qv R a) (qv R a)+spinRdm₁ 6 ψ 1 (qv R a) (qv R a))-(UU a+2*IQ a)) ≤ UU a*spinRdm₂ 6 ψ 0 1 (f a) (f a) (f a) (f a)+UU a*spinRdm₂ 6 ψ 1 0 (f a) (f a) (f a) (f a) := by
    have I:∫ x,f a x*f a x ≤ 1 := le_trans (qd h ((fr a l).memLp.integrable_mul (fr a l).memLp) (R a) (Nh a) (fun i _ x b q=>(W.Ne a b q).2) (fun x z=>by simp [f,fz a (show 1.5 ≤ ‖x-R a‖ by linarith)])) (f_iN h a (mem_range.1 l))
    have o (s m):=mul_le_mul_of_nonneg_left (occ P t N (fr a l) I s m) (f_p h a (mem_range.1 l)).2.2.le
    --> o : ∀ s < 2, UU a * (spinRdm₁ 6 ψ s (f a) (f a) + spinRdm₁ 6 ψ (1 - s) (f a) (f a) - 1) ≤ UU a * spinRdm₂ 6 ψ s (1 - s) (f a) (f a) (f a) (f a)
    have q (s):=spinRdm₁_le s P t.rapid (qr a l)
    --> q : ∀ (s : ℕ), spinRdm₁ 6 ψ s (qv R a) (qv R a) ≤ (∫ (y : Space), qv R a y ^ 2) * ∫ (x : Config 11), ψ x ^ 2
    rw [N] at q
    --> q : ∀ (s : ℕ), spinRdm₁ 6 ψ s (qv R a) (qv R a) ≤ (∫ (y : Space), qv R a y ^ 2) * 1
    have o0:=o 0 (by omega);have o1:=o 1 (by omega)
    --> o0 : UU a * (spinRdm₁ 6 ψ 0 (f a) (f a) + spinRdm₁ 6 ψ (1 - 0) (f a) (f a) - 1) ≤ UU a * spinRdm₂ 6 ψ 0 (1 - 0) (f a) (f a) (f a) (f a)
    --> o1 : UU a * (spinRdm₁ 6 ψ 1 (f a) (f a) + spinRdm₁ 6 ψ (1 - 1) (f a) (f a) - 1) ≤ UU a * spinRdm₂ 6 ψ 1 (1 - 1) (f a) (f a) (f a) (f a)
    simp only [Nat.sub_zero,Nat.sub_self] at o0 o1
    --> o0 : UU a * (spinRdm₁ 6 ψ 0 (f a) (f a) + spinRdm₁ 6 ψ 1 (f a) (f a) - 1) ≤ UU a * spinRdm₂ 6 ψ 0 1 (f a) (f a) (f a) (f a)
    --> o1 : UU a * (spinRdm₁ 6 ψ 1 (f a) (f a) + spinRdm₁ 6 ψ 0 (f a) (f a) - 1) ≤ UU a * spinRdm₂ 6 ψ 1 0 (f a) (f a) (f a) (f a)
    linarith only [o0,o1,q 0,q 1,iq h n (mem_range.1 l)]
  have O:=sum_le_sum O
  --> O : ∑ i ∈ range 3, 2 * (UU i * (spinRdm₁ 6 ψ 0 (f i) (f i) + spinRdm₁ 6 ψ 1 (f i) (f i)) + (spinRdm₁ 6 ψ 0 (qv R i) (qv R i) + spinRdm₁ 6 ψ 1 (qv R i) (qv R i)) - (UU i + 2 * IQ i)) ≤ ∑ i ∈ range 3, (UU i * spinRdm₂ 6 ψ 0 1 (f i) (f i) (f i) (f i) + UU i * spinRdm₂ 6 ψ 1 0 (f i) (f i) (f i) (f i))
  have si (i j:Fin 11):Integrable fun x=>sr ‖x i-x j‖*ψ x^2 := by simp only [sr,scq];/-> ⊢ Integrable (fun x => (1 / ‖x i - x j‖ - softCoulomb (1 / √(ww + ww)) ‖x i - x j‖) * ψ x ^ 2) volume -/ fun_prop
  have vi (i:Fin 11):Integrable fun x=>V0 R (x i)*ψ x^2 := by simp only [V0,Cx,scq];/-> ⊢ Integrable (fun x => (∑ x_1 ∈ range 5, (∑ x_2 ∈ range 2, qq x_1 x_2 * softCoulomb (1 / √(ww + vv x_1 x_2)) ‖x i - R x_1‖ - ZZ x_1 / ‖x i - R x_1‖)) * ψ x ^ 2) volume -/ fun_prop
  let C:=∑ a∈range 5,(∑ b∈range a,pc a b-PK a a 0/2)-11*(1/√(2*π*ww))
  have M:∫ x,(C*ψ x^2+∑ i,V0 R (x i)*ψ x^2+∑ i,∑ j∈Iio i,sr ‖x i-x j‖*ψ x^2) ≤ ∫ x,(molecule 11 6 (nucleiOf 5 ZZ fun a k=>R a (Fin.ofNat 3 k))).potential x*ψ x^2 := by
    refine integral_mono (by fun_prop) (by fun_prop) fun x=>?_
    --> x : Fin 11 → Space
    --> ⊢ C * ψ x ^ 2 + ∑ i, V0 R (x i) * ψ x ^ 2 + ∑ i, ∑ j < i, sr ‖x i - x j‖ * ψ x ^ 2 ≤ (molecule 11 6 (nucleiOf 5 ZZ fun a k => (R a).ofLp (Fin.ofNat 3 k))).potential x * ψ x ^ 2
    simp only [←sum_mul,←add_mul]
    --> ⊢ (C + ∑ i, V0 R (x i) + ∑ i, ∑ i_1 < i, sr ‖x i - x i_1‖) * ψ x ^ 2 ≤ …
    refine mul_le_mul_of_nonneg_right ?_ (sq_nonneg _)
    --> ⊢ C + ∑ i, V0 R (x i) + ∑ i, ∑ i_1 < i, sr ‖x i - x i_1‖ ≤ …
    have o:=ons R (f_w h) (fun a l k m=>f_v h a (mem_range.1 l) k (mem_range.1 m)) x
    --> o : ∑ i, ∑ a ∈ range 5, Cx a ‖x i - R a‖ - 11 * (1 / √(2 * π * ww)) - ∑ a ∈ range 5, (PK a a 0 / 2 + ∑ b ∈ range a, PK a b ‖R a - R b‖) ≤ ∑ i, ∑ j < i, scn (ww + ww) ‖x i - x j‖
    have p:=sum_le_sum fun a l=>sum_le_sum fun b m=>pcs h n (a:=a) (b:=b) (mem_range.1 l) (mem_range.1 m)
    --> p : ∑ i ∈ range 5, ∑ i_1 ∈ range i, pc i i_1 ≤ ∑ i ∈ range 5, ∑ i_1 ∈ range i, (ZZ i * ZZ i_1 / ‖R i - R i_1‖ - PK i i_1 ‖R i - R i_1‖)
    have e (y:Space):!₂[y (Fin.ofNat 3 0),y (Fin.ofNat 3 1),y (Fin.ofNat 3 2)]=y := by ext k;/-> k : Fin 3  ⊢ !₂[y.ofLp (Fin.ofNat 3 0), y.ofLp (Fin.ofNat 3 1), y.ofLp (Fin.ofNat 3 2)].ofLp k = y.ofLp k -/ fin_cases k <;> rfl
    have d (y z:Space):√(∑ k∈range 3,(y (Fin.ofNat 3 k)-z (Fin.ofNat 3 k))^2)=‖y-z‖ := by
      rw [←sqrt_sq (norm_nonneg (y-z)),ns];simp only [sum_range_succ,sum_range_zero,zero_add];/-> ⊢ √((y.ofLp (Fin.ofNat 3 0) - z.ofLp (Fin.ofNat 3 0)) ^ 2 + (y.ofLp (Fin.ofNat 3 1) - z.ofLp (Fin.ofNat 3 1)) ^ 2 + (y.ofLp (Fin.ofNat 3 2) - z.ofLp (Fin.ofNat 3 2)) ^ 2) = √((y.ofLp 0 - z.ofLp 0) ^ 2 + (y.ofLp 1 - z.ofLp 1) ^ 2 + (y.ofLp 2 - z.ofLp 2) ^ 2) -/ rfl
    simp only [molecule,coulomb,sum_nucleiOf,nuclearRepulsion_nucleiOf,e,d,C,V0,sr,sum_sub_distrib,sum_add_distrib] at o p ⊢
    --> o : … - (∑ x ∈ range 5, PK x x 0 / 2 + ∑ x ∈ range 5, ∑ b ∈ range x, PK x b ‖R x - R b‖) ≤ …
    --> p : … ≤ ∑ x ∈ range 5, ∑ x_1 ∈ range x, ZZ x * ZZ x_1 / ‖R x - R x_1‖ - ∑ x ∈ range 5, ∑ x_1 ∈ range x, PK x x_1 ‖R x - R x_1‖
    --> ⊢ (long)
    linarith only [o,p]
  simp (disch:=fun_prop) only [integral_add,integral_const_mul,integral_finsetSum,N] at M
  --> M : (C * 1 + ∑ i, ∫ (a : Fin 11 → Space), V0 R (a i) * ψ a ^ 2) + ∑ x, ∑ i < x, ∫ (a : Fin 11 → Space), sr ‖a x - a i‖ * ψ a ^ 2 ≤ …
  have L:=f_fin h
  --> L : -35.96356 ≤ 11 * (0.999976 * mu - 1 / √(2 * π * ww)) - ∑ a ∈ range 3, (UU a + 2 * IQ a) + ∑ a ∈ range 5, (∑ b ∈ range a, pc a b - PK a a 0 / 2)
  have ma (l i):(molecule 11 6 l).mass i=1 := rfl
  have B0:=B 0 1;have B1:=B 1 0
  --> B0 : ∑ a ∈ range 3, UU a * spinRdm₂ 6 ψ 0 1 (f a) (f a) (f a) (f a) ≤ ∑ i with spin 6 i = 0, ∑ j with spin 6 j = 1 ∧ j ≠ i, F i j
  --> B1 : ∑ a ∈ range 3, UU a * spinRdm₂ 6 ψ 1 0 (f a) (f a) (f a) (f a) ≤ ∑ i with spin 6 i = 1, ∑ j with spin 6 j = 0 ∧ j ≠ i, F i j
  simp only [C,ma,mul_one,←mul_sum,sum_add_distrib,sum_sub_distrib] at M L O ⊢
  --> M : (∑ x ∈ range 5, ∑ b ∈ range x, pc x b - ∑ x ∈ range 5, PK x x 0 / 2 - 11 * (1 / √(2 * π * ww)) + …) + … ≤ …
  --> L : -35.96356 ≤ … - (∑ x ∈ range 3, UU x + 2 * ∑ i ∈ range 3, IQ i) + (∑ x ∈ range 5, ∑ b ∈ range x, pc x b - ∑ x ∈ range 5, PK x x 0 / 2)
  --> O : 2 * (∑ x ∈ range 3, UU x * (spinRdm₁ 6 ψ 0 (f x) (f x) + spinRdm₁ 6 ψ 1 (f x) (f x)) + (∑ x ∈ range 3, spinRdm₁ 6 ψ 0 (qv R x) (qv R x) + ∑ x ∈ range 3, spinRdm₁ 6 ψ 1 (qv R x) (qv R x)) - (∑ x ∈ range 3, UU x + 2 * ∑ i ∈ range 3, IQ i)) ≤ ∑ x ∈ range 3, UU x * spinRdm₂ 6 ψ 0 1 (f x) (f x) (f x) (f x) + ∑ x ∈ range 3, UU x * spinRdm₂ 6 ψ 1 0 (f x) (f x) (f x) (f x)
  --> ⊢ -35.96356 ≤ ∑ x, (∫ (x_1 : Config 11), gradSqOf x ψ x_1) / 2 + …
  linarith only [M,L,O,A,S,B0,B1,Z 0,Z 1,show ∑ i,∑ j∈Iio i,F i j=∑ i:Fin 11,∑ j∈Iio i,∫ x,sr ‖x i-x j‖*ψ x^2 from rfl]
end
lemma low (h:Nu.Facts) : ∀ e∈energyAt '' {R | ∀ a, ‖R a - sites a‖  ≤  0.15},-35.96356 ≤ e := by
  rintro _ ⟨R,n,rfl⟩
  --> R : Fin 5 → Space;  n : R ∈ {R | ∀ (a : Fin 5), ‖R a - sites a‖ ≤ 0.15}  ⊢ -35.96356 ≤ energyAt R
  have L:=lower (R:=fun a=>R (Fin.ofNat 5 a)) h (fun a l=>by
    --> a : ℕ;  l : a < 5  ⊢ ‖(fun a => R (Fin.ofNat 5 a)) a - st a‖ ≤ 0.15
    interval_cases a
    --> l : 0 < 5  ⊢ ‖(fun a => R (Fin.ofNat 5 a)) 0 - st 0‖ ≤ 0.15
    exacts [n 0,n 1,n 2,n 3,n 4])
  --> L : -35.96356 ≤ (molecule 11 6 (nucleiOf 5 ZZ fun a k => (R (Fin.ofNat 5 a)).ofLp (Fin.ofNat 3 k))).groundEnergy
  have e (y:Space):!₂[y (Fin.ofNat 3 0),y (Fin.ofNat 3 1),y (Fin.ofNat 3 2)]=y := by ext k;fin_cases k <;> rfl
  simp only [nucleiOf,e] at L
  --> L : -35.96356 ≤ (molecule 11 6 (List.map (fun a => (ZZ a, R (Fin.ofNat 5 a))) (List.range 5))).groundEnergy
  exact L
end W
end
theorem main : Facts → Claim (-35.96356) ∧ ¬Claim (-30.51307) := by
  intro h
  --> h : Facts
  have m:energyAt sites∈energyAt '' {R | ∀ a, ‖R a - sites a‖  ≤  0.15} := ⟨sites,fun a=>by norm_num,rfl⟩
  exact ⟨le_csInf ⟨_,m⟩ (W.low h.Nu),not_le.2 ((csInf_le ⟨_,W.low h.Nu⟩ m).trans_lt (W.upper h.Up))⟩
end
```
